# 12 electrons in a trap: bounds proved in Lean

## Problem

I want rigorous lower and upper bounds on the lowest energy of an artificial atom, 12 electrons in a three-dimensional harmonic trap with no nucleus, in hartree. The trap is centred on the origin, and its frequencies along x, y and z are 0.023, 0.023 and 0.023 in atomic units. The electrons are nonrelativistic and repel by Coulomb's law. The energy is the lowest over all spin states.

## Result

The exact value is between 3.97869 and 4.1167. The bounds differ by 3.4% of the upper one.

## The claim in Lean 4

```lean
import Mathlib

open MeasureTheory

abbrev Space := EuclideanSpace ℝ (Fin 3)

/-- `N` quantum particles: their masses, their potential energy, and a condition on their wave function. -/
structure Particles (N : ℕ) where
  mass : Fin N → ℝ
  potential : (Fin N → Space) → ℝ
  Allowed : ((Fin N → Space) → ℝ) → Prop

def Particles.IsState {N : ℕ} (S : Particles N) (ψ : (Fin N → Space) → ℝ) : Prop :=
  ContDiff ℝ (⊤ : ℕ∞) ψ ∧ HasCompactSupport ψ ∧ S.Allowed ψ ∧ ∫ x, ψ x ^ 2 = 1

noncomputable def kinetic {N : ℕ} (mass : Fin N → ℝ) (ψ : (Fin N → Space) → ℝ)
    (x : Fin N → Space) : ℝ :=
  ∑ i, ∑ k, fderiv ℝ ψ x (Pi.single i (EuclideanSpace.single k 1)) ^ 2 / (2 * mass i)

noncomputable def Particles.energy {N : ℕ} (S : Particles N) (ψ : (Fin N → Space) → ℝ) : ℝ :=
  ∫ x, (kinetic S.mass ψ x + S.potential x * ψ x ^ 2)

noncomputable def Particles.groundEnergy {N : ℕ} (S : Particles N) : ℝ :=
  sInf (S.energy '' {ψ | S.IsState ψ})

/-- The Pauli principle for electrons, of which the first `up` have spin up and the rest spin down. -/
def Pauli {N : ℕ} (up : ℕ) (ψ : (Fin N → Space) → ℝ) : Prop :=
  ∀ i j : Fin N, i ≠ j → (i.val < up ↔ j.val < up) → ∀ x, ψ (x ∘ Equiv.swap i j) = -ψ x

/-- The Coulomb energy of electrons at `x`, among nuclei given as (charge, position). -/
noncomputable def coulomb {N : ℕ} (nuclei : List (ℝ × Space)) (x : Fin N → Space) : ℝ :=
  ∑ i, ((∑ j ∈ Finset.Iio i, 1 / ‖x i - x j‖) - (nuclei.map fun n => n.1 / ‖x i - n.2‖).sum)

/-- The Coulomb repulsion of the nuclei, with each pair counted once. -/
noncomputable def nuclearRepulsion : List (ℝ × Space) → ℝ
  | [] => 0
  | n :: rest => (rest.map fun m => n.1 * m.1 / ‖n.2 - m.2‖).sum + nuclearRepulsion rest

/-- `N` electrons, `up` of them with spin up, among fixed nuclei. -/
noncomputable def molecule (N up : ℕ) (nuclei : List (ℝ × Space)) : Particles N where
  mass _ := 1
  potential x := coulomb nuclei x + nuclearRepulsion nuclei
  Allowed := Pauli up

/-- The same particles, with a further condition on their wave function. -/
def Particles.restrict {N : ℕ} (S : Particles N) (P : ((Fin N → Space) → ℝ) → Prop) : Particles N :=
  { S with Allowed := fun ψ => S.Allowed ψ ∧ P ψ }

/-- The same particles, with `V` added to their potential energy. -/
def Particles.perturb {N : ℕ} (S : Particles N) (V : (Fin N → Space) → ℝ) : Particles N :=
  { S with potential := fun x => S.potential x + V x }

/-- The energy levels, by the min-max principle. They are counted from 0, with multiplicity. -/
noncomputable def Particles.level {N : ℕ} (S : Particles N) (k : ℕ) : ℝ :=
  sInf {E | ∃ ψ : Fin (k + 1) → (Fin N → Space) → ℝ, ∀ c : Fin (k + 1) → ℝ, ∑ a, c a ^ 2 = 1 →
    S.IsState (∑ a, c a • ψ a) ∧ S.energy (∑ a, c a • ψ a) ≤ E}

noncomputable def mean {N : ℕ} (f ψ : (Fin N → Space) → ℝ) : ℝ :=
  ∫ x, f x * ψ x ^ 2

/-- The value of `A` in the ground state, or its least value if there are several: the lower limit of
`A ψ` as the energy of `ψ` tends to the lowest. -/
noncomputable def Particles.groundValue {N : ℕ} (S : Particles N) (A : ((Fin N → Space) → ℝ) → ℝ) : ℝ :=
  sSup {a | ∃ ε > 0, ∀ ψ, S.IsState ψ → S.energy ψ ≤ S.groundEnergy + ε → a ≤ A ψ}

/-- The energy of electrons at `x` in a harmonic trap with frequencies `ω` along the three axes. -/
noncomputable def trap {N : ℕ} (ω : Fin 3 → ℝ) (x : Fin N → Space) : ℝ :=
  ∑ i, ∑ k, (ω k * x i k) ^ 2 / 2

noncomputable def quantity : ℝ :=
  ((molecule 12 6 []).perturb (trap ![0.023, 0.023, 0.023])).groundEnergy

def Claim (bound : ℝ) : Prop :=
  bound ≤ quantity
```

## Numerical facts

These assertions were checked in ball arithmetic. The proof assumes them, as the proposition `Facts` about exact real numbers, with their definitions in the namespace `Numerics`. A body of `...` stands for an array in the certificate.

```python
bits = 64
# ---- Lower bound: three-point sum-of-squares certificate for the local energy ----
def NU() -> Nat: ...
def NC() -> Nat: ...
def ex(j: Nat, k: Nat) -> Nat: ...
def cl(j: Nat) -> Nat: ...
def posn(c: Nat) -> Nat: ...
def loc(p: Nat, j: Nat) -> Nat: ...
def rk(f: Nat) -> Nat: ...
def fn(f: Nat) -> Nat: ...
def fe(f: Nat, a: Nat, k: Nat) -> Nat: ...
def rowinfo(f: Nat, r: Nat, k: Nat) -> Nat: ...
def si(f: Nat, a: Nat, s: Nat) -> Nat: ...
def sw(f: Nat, a: Nat, s: Nat) -> Real: ...
def vals(i: Nat) -> Real: ...
def dec(f: Nat, r: Nat, i: Nat) -> Real:
    return vals(rowinfo(f, r, 0) + i - rowinfo(f, r, 1)) if rowinfo(f, r, 1) <= i and i < rowinfo(f, r, 2) else 0
def RX() -> Nat: ...
def AX() -> Nat: ...
@table(22, AX(), RX())
def fc(f: Nat, a: Nat, r: Nat) -> Real:
    return sum(sw(f, a, s) * dec(f, r, si(f, a, s)) for s in range(8)) if a < fn(f) and r < rk(f) else 0
@table(40)
def fa(p: Nat) -> Nat:
    return (((((0 if p < 1 else 1) if p < 2 else (2 if p < 3 else (3 if p < 4 else 1))) if p < 5 else ((1 if p < 6 else 2) if p < 7 else (4 if p < 8 else (10 if p < 9 else 15)))) if p < 10 else (((16 if p < 11 else 13) if p < 12 else (13 if p < 13 else (13 if p < 14 else 14))) if p < 15 else ((14 if p < 16 else 13) if p < 17 else (13 if p < 18 else (14 if p < 19 else 13))))) if p < 20 else ((((13 if p < 21 else 14) if p < 22 else (14 if p < 23 else 17)) if p < 25 else (18 if p < 27 else (19 if p < 28 else (19 if p < 29 else 20)))) if p < 30 else (((20 if p < 31 else 21) if p < 32 else (21 if p < 33 else (5 if p < 34 else 6))) if p < 35 else ((7 if p < 36 else 6) if p < 37 else (8 if p < 38 else (10 if p < 39 else 11))))))
@table(40)
def ma(p: Nat) -> Nat:
    return (((0 if p < 5 else (0 if p < 7 else (0 if p < 8 else (0 if p < 9 else 5)))) if p < 10 else (((0 if p < 11 else 1) if p < 12 else (3 if p < 13 else (4 if p < 14 else 3))) if p < 15 else ((4 if p < 16 else 1) if p < 17 else 1))) if p < 20 else (1 if p < 30 else ((1 if p < 32 else (1 if p < 33 else 0)) if p < 35 else 0)))
# Left out here: 9 repetitive lines, which define fb, mb, mn.

def mt0(s: Nat) -> Nat:
    return 83902857216
def mt1(s: Nat) -> Nat:
    return (83869302786 if s < 1 else 83902857216)
def mt2(s: Nat) -> Nat:
    return (83869302816 if s < 1 else 83902857216)
def mt3(s: Nat) -> Nat:
    return (83869303296 if s < 1 else 83902857216)
def mt4(s: Nat) -> Nat:
    return 83920683008
def mt5(s: Nat) -> Nat:
    return 83919699968
def mt6(s: Nat) -> Nat:
    return 83919638528
def mt7(s: Nat) -> Nat:
    return ((83902857250 if s < 1 else 83869302786) if s < 2 else (83869302816 if s < 3 else (83871399936 if s < 4 else 83902857216)))
def mt8(s: Nat) -> Nat:
    return ((83919634449 if s < 1 else 83919634433) if s < 2 else (83919634448 if s < 3 else 83919634432))
def mt9(s: Nat) -> Nat:
    return (83852525569 if s < 1 else 83919634432)
def mt10(s: Nat) -> Nat:
    return (83869302786 if s < 1 else 83902857216)
def mt11(s: Nat) -> Nat:
    return (83869302786 if s < 1 else (83835748353 if s < 2 else 83852525568))
# Left out here: 56 repetitive lines, which define mt12, mt13, mt14, mt15, mt16, mt17, mt18, mt19, mt20, mt21, mt22, mt23 and more.

def mt(p: Nat, s: Nat) -> Nat:
    return (((((mt0(s) if p < 1 else mt1(s)) if p < 2 else (mt2(s) if p < 3 else (mt3(s) if p < 4 else mt4(s)))) if p < 5 else ((mt5(s) if p < 6 else mt6(s)) if p < 7 else (mt7(s) if p < 8 else (mt8(s) if p < 9 else mt9(s))))) if p < 10 else (((mt10(s) if p < 11 else mt11(s)) if p < 12 else (mt12(s) if p < 13 else (mt13(s) if p < 14 else mt14(s)))) if p < 15 else ((mt15(s) if p < 16 else mt16(s)) if p < 17 else (mt17(s) if p < 18 else (mt18(s) if p < 19 else mt19(s)))))) if p < 20 else ((((mt20(s) if p < 21 else mt21(s)) if p < 22 else (mt22(s) if p < 23 else (mt23(s) if p < 24 else mt24(s)))) if p < 25 else ((mt25(s) if p < 26 else mt26(s)) if p < 27 else (mt27(s) if p < 28 else (mt28(s) if p < 29 else mt29(s))))) if p < 30 else (((mt30(s) if p < 31 else mt31(s)) if p < 32 else (mt32(s) if p < 33 else (mt33(s) if p < 34 else mt34(s)))) if p < 35 else ((mt35(s) if p < 36 else mt36(s)) if p < 37 else (mt37(s) if p < 38 else (mt38(s) if p < 39 else mt39(s)))))))
# Modes: 0 as it is, 1 on the pair (0,1), 2 on the pair (0,2), 3 and 4 derivatives of 1, 5 constant.
def me(m: Nat, f: Nat, a: Nat, k: Nat) -> Nat:
    return fe(f, a, k) if m == 0 else 0 if m == 5 else fe(f, a, 0) - (1 if m == 3 else 0) if k == 0 else fe(f, a, 1) if k == (2 if m == 2 else 1) else fe(f, a, 5) - (1 if m == 4 else 0) if k == (4 if m == 2 else 5) else 0
def mw(m: Nat, f: Nat, a: Nat) -> Nat:
    return fe(f, a, 0) if m == 3 else fe(f, a, 5) if m == 4 else 1
def te(t: Nat, k: Nat) -> Nat:
    return t // 16 ** k % 16
def tc(t: Nat) -> Real:
    return real(t // 16777216) - 5000
@table(40, AX())
def ca(p: Nat, a: Nat) -> Nat:
    return sum(me(ma(p), fa(p), a, k) * 16 ** k for k in range(6))
@table(40, AX())
def cb(p: Nat, b: Nat) -> Nat:
    return sum(me(mb(p), fb(p), b, k) * 16 ** k for k in range(6))
@table(NU())
def cu(j: Nat) -> Nat:
    return sum(ex(j, k) * 16 ** k for k in range(6))
def ix(p: Nat, t: Nat, a: Nat, b: Nat) -> Nat:
    return posn(t % 16777216 + ca(p, a) + cb(p, b))
def iv(p: Nat, t: Nat, a: Nat, j: Nat) -> Nat:
    return loc(p, posn(cu(j) - t % 16777216 - ca(p, a)))
@table(40, AX(), AX())
def gram(p: Nat, a: Nat, b: Nat) -> Real:
    return mw(ma(p), fa(p), a) * mw(mb(p), fb(p), b) * sum(fc(fa(p), a, r) * fc(fb(p), b, r) for r in range(rk(fa(p)))) if a < fn(fa(p)) and b < fn(fb(p)) else 0
def pick(p: Nat, t: Nat, a: Nat, j: Nat, b: Nat) -> Real:
    return gram(p, a, b) if b < fn(fb(p)) and ix(p, t, a, b) == j else 0
def cterm(p: Nat, t: Nat, j: Nat) -> Real:
    return tc(t) * sum(pick(p, t, a, j, iv(p, t, a, j)) for a in range(fn(fa(p))))
def citem(p: Nat, j: Nat) -> Real:
    return sum(cterm(p, mt(p, s), j) for s in range(mn(p)))
@table(NU())
def resA(j: Nat) -> Real:
    return sum(citem(p, j) for p in range(33))
@table(NU())
def resB(j: Nat) -> Real:
    return sum(citem(33 + p, j) for p in range(7))
def resC(c: Nat) -> Real:
    return sum(resA(j) if cl(j) == c else 0 for j in range(NU()))
ELO = 3.97869
assert (all(ix(p, mt(p, s), a, b) < NU() and iv(p, mt(p, s), a, ix(p, mt(p, s), a, b)) == b and all(ex(ix(p, mt(p, s), a, b), k) == te(mt(p, s), k) + me(ma(p), fa(p), a, k) + me(mb(p), fb(p), b, k) for k in range(6)) for p in range(40) for s in range(mn(p)) for a in range(fn(fa(p))) for b in range(fn(fb(p))))
    and all(cl(j) < NC() and ((ex(cl(j), 0) == ex(j, 0) and ex(cl(j), 1) == ex(j, 1) and ex(cl(j), 2) == ex(j, 2) and ex(cl(j), 3) == ex(j, 3) and ex(cl(j), 4) == ex(j, 4) and ex(cl(j), 5) == ex(j, 5)) or (ex(cl(j), 0) == ex(j, 0) and ex(cl(j), 1) == ex(j, 2) and ex(cl(j), 2) == ex(j, 1) and ex(cl(j), 3) == ex(j, 3) and ex(cl(j), 4) == ex(j, 5) and ex(cl(j), 5) == ex(j, 4)) or (ex(cl(j), 0) == ex(j, 1) and ex(cl(j), 1) == ex(j, 0) and ex(cl(j), 2) == ex(j, 2) and ex(cl(j), 3) == ex(j, 4) and ex(cl(j), 4) == ex(j, 3) and ex(cl(j), 5) == ex(j, 5)) or (ex(cl(j), 0) == ex(j, 1) and ex(cl(j), 1) == ex(j, 2) and ex(cl(j), 2) == ex(j, 0) and ex(cl(j), 3) == ex(j, 4) and ex(cl(j), 4) == ex(j, 5) and ex(cl(j), 5) == ex(j, 3)) or (ex(cl(j), 0) == ex(j, 2) and ex(cl(j), 1) == ex(j, 0) and ex(cl(j), 2) == ex(j, 1) and ex(cl(j), 3) == ex(j, 5) and ex(cl(j), 4) == ex(j, 3) and ex(cl(j), 5) == ex(j, 4)) or (ex(cl(j), 0) == ex(j, 2) and ex(cl(j), 1) == ex(j, 1) and ex(cl(j), 2) == ex(j, 0) and ex(cl(j), 3) == ex(j, 5) and ex(cl(j), 4) == ex(j, 4) and ex(cl(j), 5) == ex(j, 3))) for j in range(NU()))
    and all(ex(0, k) == 0 for k in range(6)) and 0 < NC() and 0 < NU()
    and rk(2) == rk(1) and rk(3) == rk(1) and rk(7) == rk(6) and rk(11) == rk(10) and rk(13) == rk(12) and rk(14) == rk(12) and rk(16) == rk(15)
    and show(sum(sum(fc(12, a, r) for a in range(fn(12))) ** 2 for r in range(rk(12)))) <= 1 / 800
    and show(sum(sum(fc(15, a, r) for a in range(fn(15))) ** 2 for r in range(rk(15)))) <= 0.023 ** 2 * 200 / 11
    and resB(0) + show(sum(abs(resB(j + 1)) for j in range(NU() - 1))) <= 1 / 40
    and ELO <= show(-132 * (resC(0) + show(sum(abs(resC(c + 1)) for c in range(NC() - 1))))))
# ---- Upper bound: symmetry-projected sum of Slater determinants of lattice Gaussians ----
def M() -> Nat: ...
def K() -> Nat: ...
def NP() -> Nat: ...
def al() -> Real: ...
def pt(m: Nat, k: Nat) -> Real: ...
def hp(p: Nat, k: Nat) -> Real: ...
def mid(a: Nat, b: Nat) -> Nat: ...
def gp(g: Nat, m: Nat) -> Nat: ...
def gf(g: Nat) -> Nat: ...
def gmul(g: Nat, h: Nat) -> Nat: ...
def chi(g: Nat) -> Real: ...
def orb(I: Nat, i: Nat, m: Nat) -> Real: ...
def co(I: Nat) -> Real: ...
EU = 4.1167
def ip(a: Nat, b: Nat) -> Real:
    return sum(pt(a, k) * pt(b, k) for k in range(3))
def d2(a: Nat, b: Nat) -> Real:
    return ip(a, a) + ip(b, b) - 2 * ip(a, b)
@table(M(), M())
def ovl(a: Nat, b: Nat) -> Real:
    return exp(-al() / 4 * d2(a, b))
@table(M(), M())
def hone(a: Nat, b: Nat) -> Real:
    return (al() * 3 / 4 - al() ** 2 * d2(a, b) / 8 + 0.023 ** 2 / 2 * (3 / (2 * al()) + (d2(a, b) / 4 + ip(a, b))) - EU / 12) / 11
@table(NP(), NP())
def vv(p: Nat, q: Nat) -> Real:
    return 2 / sqrt(pi) * (sqrt(al() / 2) * boys(0, al() / 2 * sum((hp(p, k) - hp(q, k)) ** 2 for k in range(3))))
@table(K(), 12, M(), M())
def OS(I: Nat, i: Nat, b: Nat, a: Nat) -> Real:
    return orb(I, i, a) * ovl(a, b)
@table(K(), 12, M())
def AS(I: Nat, i: Nat, b: Nat) -> Real:
    return sum(OS(I, i, b, a) for a in range(M()))
@table(K(), 12, M())
def AH(I: Nat, i: Nat, b: Nat) -> Real:
    return sum(OS(I, i, b, a) * hone(a, b) for a in range(M()))
@table(K(), 12, M(), NP())
def AV(I: Nat, j: Nat, d: Nat, p: Nat) -> Real:
    return sum(OS(I, j, d, c) * vv(p, mid(c, d)) for c in range(M()))
def W0(I: Nat, i: Nat, b: Nat, j: Nat, d: Nat) -> Real:
    return sum(OS(I, i, b, a) * AV(I, j, d, mid(a, b)) for a in range(M())) + AH(I, i, b) * AS(I, j, d) + AS(I, i, b) * AH(I, j, d)
@table(K(), 12, M(), 12, M())
def WW(I: Nat, i: Nat, b: Nat, j: Nat, d: Nat) -> Real:
    return W0(I, i, b, j, d) - (W0(I, i, d, j, b) if i // 6 == j // 6 else 0) if j < i else 0
# z = 0: the product of the pivots. z = 1: the matrix element of H - EU.
def elem(z: Nat, I: Nat, J: Nat, g: Nat) -> Real:
    def t0(i: Nat, m: Nat) -> Real:
        return orb(J, (i + 6 * gf(g)) % 12, gp(g, m))
    @table(12)
    def s0(i: Nat) -> Real:
        return sum(AS(I, 0, m) * t0(i, m) for m in range(M())) if i // 6 == 0 // 6 else 0
    @table(12, M())
    def t1(i: Nat, m: Nat) -> Real:
        return (t0(0, m) / s0(0) if i == 0 else t0(i, m) - s0(i) * (t0(0, m) / s0(0))) if i // 6 == 0 // 6 else t0(i, m)
    @table(12)
    def s1(i: Nat) -> Real:
        return sum(AS(I, 1, m) * t1(i, m) for m in range(M())) if i // 6 == 1 // 6 else 0
    @table(12, M())
    def t2(i: Nat, m: Nat) -> Real:
        return (t1(1, m) / s1(1) if i == 1 else t1(i, m) - s1(i) * (t1(1, m) / s1(1))) if i // 6 == 1 // 6 else t1(i, m)
    @table(12)
    def s2(i: Nat) -> Real:
        return sum(AS(I, 2, m) * t2(i, m) for m in range(M())) if i // 6 == 2 // 6 else 0
    @table(12, M())
    def t3(i: Nat, m: Nat) -> Real:
        return (t2(2, m) / s2(2) if i == 2 else t2(i, m) - s2(i) * (t2(2, m) / s2(2))) if i // 6 == 2 // 6 else t2(i, m)
    @table(12)
    def s3(i: Nat) -> Real:
        return sum(AS(I, 3, m) * t3(i, m) for m in range(M())) if i // 6 == 3 // 6 else 0
    … (50 more lines like those above)
        return (t11(11, m) / s11(11) if i == 11 else t11(i, m) - s11(i) * (t11(11, m) / s11(11))) if i // 6 == 11 // 6 else t11(i, m)
    piv = 1 * s0(0) * s1(1) * s2(2) * s3(3) * s4(4) * s5(5) * s6(6) * s7(7) * s8(8) * s9(9) * s10(10) * s11(11)
    return piv if z == 0 else piv * sum(t12(i, b) * sum(t12(j, d) * WW(I, i, b, j, d) for d in range(M())) for i in range(12) for j in range(i) for b in range(M()))
@table(K(), K())
def EL(I: Nat, J: Nat) -> Real:
    return sum(chi(g) * elem(1, I, J, g) for g in range(96)) if J <= I else 0
assert (0 < al()
    and all(mid(a, b) < NP() and all(2 * hp(mid(a, b), k) == pt(a, k) + pt(b, k) for k in range(3)) for a in range(M()) for b in range(M()))
    and all(gp(g, a) < M() and all(ip(gp(g, a), gp(g, b)) == ip(a, b) and (a == b or gp(g, a) != gp(g, b)) for b in range(M())) for g in range(96) for a in range(M()))
    and all(gmul(g, h) < 96 and chi(gmul(g, h)) == chi(g) * chi(h) and gf(gmul(g, h)) == (gf(g) + gf(h)) % 2 and chi(g) * chi(g) == 1
        and all(gp(gmul(g, h), a) == gp(h, gp(g, a)) for a in range(M())) and all(h == k or gmul(g, h) != gmul(g, k) for k in range(96)) for g in range(96) for h in range(96))
    and all(elem(0, I, J, g) != 0 for I in range(K()) for J in range(I + 1) for g in range(96))
    and show(sum(co(I) * co(I) * EL(I, I) + 2 * sum(co(I) * co(J) * EL(I, J) for J in range(I)) for I in range(K()))) < 0)
```

The certificate's arrays, by value or by size: vals: 1410795; rk = [1306, 2616, 2616, 2616, 91, 140, 224, 224, 91, 0, 140, 140, 177, 177, 177, 7, 7, 112, 70, 40, 20, 8]; fn = [1795, 1238, 1238, 1196, 91, 140, 112, 112, 91, 0, 140, 91, 1, 85, 91, 1, 6, 112, 70, 40, 20, 8]; RX = 2616; AX = 1795; rowinfo: 22 × 2616 × 3; fe: 22 × 1795 × 6; si: 22 × 1795 × 8; sw: 22 × 1795 × 8; NU = 49550; NC = 9883; ex: 49550 × 6; cl: 49550; posn: 16777216; loc: 40 × 49550; M = 89; K = 22; NP = 597; al = 0.02415; pt: 89 × 3; hp: 597 × 3; mid: 89 × 89; gp: 96 × 89; gf: 96; gmul: 96 × 96; chi: 96; orb: 22 × 12 × 89; co: 22.

The calls to `show` printed:

```text
[0.001249998749935585529380889 +/- 8.71e-22]
[0.009618172200592301576743866 +/- 1.72e-21]
[2.724148435970874814298346e-12 +/- 1.34e-14]
[3.088067696429913920803175e-9 +/- 1.60e-12]
[3.978690932417109997780089 +/- 2.10e-10]
[-0.002589262523557032630231641 +/- 7.56e-4]
```

## Proof

Comments that start with `-->` or `/->` are Lean's own output: what is new in the first goal and its hypotheses before the next tactic, apart from very long entries. In them, … is a subterm that hasn't changed since that goal or hypothesis was last shown.

```lean
open Finset Real
noncomputable section
set_option maxHeartbeats 1000000
abbrev Cf := Fin 12 → Space
def Has {X} [MeasurableSpace X] (μ : Measure X) (f : X → ℝ) (v : ℝ) := Integrable f μ ∧ ∫ x, f x ∂μ = v
section
variable {X : Type} [MeasurableSpace X] {μ : Measure X} {f g : X → ℝ} {v w : ℝ}
lemma Has.cg (h : Has μ f v) (a : ∀ x, g x = f x) (b : w = v) : Has μ g w := by rwa [funext a, b]
lemma Has.add (h : Has μ f v) (k : Has μ g w) : Has μ (fun x => f x + g x) (v+w) :=
  ⟨h.1.add k.1, by rw [integral_add h.1 k.1, h.2, k.2]⟩
lemma Has.mul (h : Has μ f v) (c : ℝ) : Has μ (fun x => c * f x) (c*v) :=
  ⟨h.1.const_mul c, by rw [integral_const_mul, h.2]⟩
lemma Has.sum {I} (s : Finset I) {f : I → X → ℝ} {v : I → ℝ} (h : ∀ i ∈ s, Has μ (f i) (v i)) : Has μ (fun x => ∑ i ∈ s, f i x) (∑ i ∈ s, v i) :=
  ⟨integrable_finset_sum _ fun i a => (h i a).1, by rw [integral_finset_sum _ fun i a => (h i a).1]; exact sum_congr rfl fun i a => (h i a).2⟩
lemma Has.fub {Y : Type} [MeasurableSpace Y] {ν : Measure Y} [SFinite μ] [SFinite ν] {F : X × Y → ℝ} (m : Measurable F) (p : ∀ z, 0 ≤ F z)
    (h : ∀ x, Has ν (fun y => F (x,y)) (f x)) (k : Has μ f v) : Has (μ.prod ν) F v := by
  have i : Integrable F (μ.prod ν) := (integrable_prod_iff m.aestronglyMeasurable).2 ⟨.of_forall fun x => (h x).1, by simpa only [norm_of_nonneg (p _), (h _).2] using k.1⟩
  exact ⟨i, by rw [integral_prod _ i]; /-> ⊢ ∫ (x : X), ∫ (y : Y), F (x, y) ∂ν ∂μ = v -/ simpa only [(h _).2] using k.2⟩
lemma Has.dens (m : Measurable g) (p : ∀ x, 0 ≤ g x) : Has (μ.withDensity fun x => .ofReal (g x)) f v ↔ Has μ (fun x => g x * f x) v := by
  unfold Has
  --> ⊢ Integrable f … ∧ (∫ (x : X), f x ∂μ.withDensity fun x => ENNReal.ofReal (g x)) = v ↔ Integrable (fun x => g x * f x) μ ∧ ∫ (x : X), (fun x => g x * f x) x ∂μ = v
  rw [integrable_withDensity_iff_integrable_smul' m.ennreal_ofReal (by simp), integral_withDensity_eq_integral_toReal_smul m.ennreal_ofReal (by simp)]
  --> ⊢ Integrable (fun x => (ENNReal.ofReal (g x)).toReal • f x) μ ∧ ∫ (x : X), (ENNReal.ofReal (g x)).toReal • f x ∂μ = v ↔ …
  simp [p]
lemma Has.mp {Y : Type} [MeasurableSpace Y] {ν : Measure Y} {T : Y → X} (h : Has μ f v) (m : MeasurePreserving T ν μ) : Has ν (fun y => f (T y)) v :=
  ⟨m.integrable_comp_of_integrable h.1, by rw [← h.2, ← m.map_eq, integral_map m.aemeasurable (m.map_eq ▸ h.1.1)]⟩
end
lemma Has.pi {X : Type} [MeasureSpace X] [SigmaFinite (volume : Measure X)] {n} {f : Fin n → X → ℝ} {v : Fin n → ℝ} (h : ∀ i, Has volume (f i) (v i)) :
    Has volume (fun x : Fin n → X => ∏ i, f i (x i)) (∏ i, v i) :=
  ⟨Integrable.fintype_prod fun i => (h i).1, by simp only [integral_fintype_prod_volume_eq_prod, (h _).2]⟩
lemma Has.one {X : Type} [MeasureSpace X] [SigmaFinite (volume : Measure X)] {n} {f : Fin n → X → ℝ} (h : ∀ i, Has volume (f i) 1) (p : Fin n) {g : X → ℝ} {v} (k : Has volume (fun x => f p x * g x) v) :
    Has volume (fun x : Fin n → X => (∏ i, f i (x i)) * g (x p)) v := by
  refine (Has.pi (f := fun i x => f i x * if i = p then g x else 1) (v := fun i => if i = p then v else 1) fun i => ?_).cg (fun x => ?_) (by simp)
  --> i : Fin n  ⊢ Has volume (fun x => f i x * if i = p then g x else 1) (if i = p then v else 1)
  · by_cases e : i = p <;> simp [e, h, k]
  --> x : Fin n → X  ⊢ (∏ i, f i (x i)) * g (x p) = ∏ i, f i (x i) * if i = p then g (x i) else 1
  · rw [prod_mul_distrib]; /-> ⊢ (∏ i, f i (x i)) * g (x p) = (∏ x_1, f x_1 (x x_1)) * ∏ x_1, if x_1 = p then g (x x_1) else 1 -/ simp
lemma nsq (x : Space) : ‖x‖^2 = x 0^2+x 1^2+x 2^2 := by simp [EuclideanSpace.norm_sq_eq, Fin.sum_univ_three]
def r1 (a m x : ℝ) := √(a/π) * exp (-a*(x-m)^2)
def rho (a : ℝ) (m x : Space) := √(a/π)^3 * exp (-a*‖x-m‖^2)
lemma rho_eq (a m x) : rho a m x = ∏ k, r1 a (m k) (x k) := by
  simp only [rho, r1, nsq, Fin.prod_univ_three, mul_add, exp_add, PiLp.sub_apply]; /-> ⊢ √(a / π) ^ 3 * (rexp (-a * (x.ofLp 0 - m.ofLp 0) ^ 2) * rexp (-a * (x.ofLp 1 - m.ofLp 1) ^ 2) * rexp (-a * (x.ofLp 2 - m.ofLp 2) ^ 2)) = √(a / π) * rexp (-a * (x.ofLp 0 - m.ofLp 0) ^ 2) * (√(a / π) * rexp (-a * (x.ofLp 1 - m.ofLp 1) ^ 2)) * (√(a / π) * rexp (-a * (x.ofLp 2 - m.ofLp 2) ^ 2)) -/ ring
lemma rho_nn (a m x) : 0 ≤ rho a m x := by unfold rho; /-> ⊢ 0 ≤ √(a / π) ^ 3 * rexp (-a * ‖x - m‖ ^ 2) -/ positivity
@[fun_prop] lemma rho_c (a m) : Continuous (rho a m) := by unfold rho; /-> ⊢ Continuous fun x => √(a / π) ^ 3 * rexp (-a * ‖x - m‖ ^ 2) -/ fun_prop
section
variable {a : ℝ} (ha : 0 < a)
include ha
lemma r1_0 (m) : Has volume (r1 a m) 1 := by
  refine ((Has.mp ⟨integrable_exp_neg_mul_sq ha, integral_gaussian a⟩ (measurePreserving_sub_right volume m)).mul √(a/π)).cg (fun _ => rfl) ?_
  --> ⊢ 1 = √(a / π) * √(π / a)
  rw [← sqrt_mul (by positivity)]; field_simp; /-> ⊢ 1 = √1 -/ simp
lemma r1_2 (m b c) : Has volume (fun x => r1 a m x * ((x-b)*(x-c))) (1/(2*a)+(m-b)*(m-c)) := by
  have i0 := integrable_exp_neg_mul_sq ha
  --> i0 : Integrable (fun x => rexp (-a * x ^ 2)) volume
  have i1 := integrable_mul_exp_neg_mul_sq ha
  --> i1 : Integrable (fun x => x * rexp (-a * x ^ 2)) volume
  have i2 : Integrable fun x : ℝ => x^2*exp (-a*x^2) := by simpa using integrable_rpow_mul_exp_neg_mul_sq ha (s := 2) (by norm_num)
  have i := (i0.add (i1.const_mul (-2*a*(2*m-b-c)))).add (i2.const_mul (-2*a))
  --> i : Integrable (((fun x => rexp (-a * x ^ 2)) + fun x => -2 * a * (2 * m - b - c) * (x * rexp (-a * x ^ 2))) + fun x => -2 * a * (x ^ 2 * rexp (-a * x ^ 2))) volume
  have h : Has volume _ 0 := ⟨i, integral_eq_zero_of_hasDerivAt_of_integrable (fun x => by
    --> x : ℝ
    --> ⊢ HasDerivAt ((fun x => x * rexp (-a * x ^ 2)) + fun x => (2 * m - b - c) * rexp (-a * x ^ 2)) ((((fun x => rexp (-a * x ^ 2)) + fun x => -2 * a * (2 * m - b - c) * (x * rexp (-a * x ^ 2))) + fun x => -2 * a * (x ^ 2 * rexp (-a * x ^ 2))) x) x
    have e := ((hasDerivAt_pow 2 x).const_mul (-a)).exp
    --> e : HasDerivAt (fun x => rexp (-a * x ^ 2)) (rexp (-a * x ^ 2) * (-a * (↑2 * x ^ (2 - 1)))) x
    exact (((hasDerivAt_id' x).mul e).add (e.const_mul (2*m-b-c))).congr_deriv (by simp; ring)) i (i1.add (i0.const_mul (2*m-b-c)))⟩
  --> h : Has volume (((fun x => rexp (-a * x ^ 2)) + fun x => -2 * a * (2 * m - b - c) * (x * rexp (-a * x ^ 2))) + fun x => -2 * a * (x ^ 2 * rexp (-a * x ^ 2))) 0
  refine (((h.mp (measurePreserving_sub_right volume m)).mul (-√(a/π)/(2*a))).add ((r1_0 ha m).mul (1/(2*a)+(m-b)*(m-c)))).cg (fun x => ?_) (by ring)
  --> x : ℝ
  --> ⊢ r1 a m x * ((x - b) * (x - c)) = -√(a / π) / (2 * a) * (((fun x => rexp (-a * x ^ 2)) + fun x => -2 * a * (2 * m - b - c) * (x * rexp (-a * x ^ 2))) + fun x => -2 * a * (x ^ 2 * rexp (-a * x ^ 2))) (x - m) + (1 / (2 * a) + (m - b) * (m - c)) * r1 a m x
  simp only [r1, Pi.add_apply]; field_simp; /-> ⊢ a * (x - b) * (x - c) * 2 = -(1 + -(a * (x - m) * 2 * (m * 2 - b - c)) + -(a * (x - m) ^ 2 * 2)) + (1 + a * 2 * (m - b) * (m - c)) -/ ring
lemma rho_0 (m) : Has volume (rho a m) 1 :=
  ((Has.pi fun k => r1_0 ha (m k)).mp (PiLp.volume_preserving_ofLp (Fin 3))).cg (rho_eq a m) (by simp)
lemma rho_2 (m k b c) : Has volume (fun x => rho a m x * ((x k-b)*(x k-c))) (1/(2*a)+(m k-b)*(m k-c)) :=
  ((Has.one (fun k => r1_0 ha (m k)) k (r1_2 ha _ b c)).mp (PiLp.volume_preserving_ofLp (Fin 3))).cg (fun x => by rw [rho_eq]) rfl
omit ha in
def gm (a : ℝ) (m : Space) : Measure Space := volume.withDensity fun x => .ofReal (rho a m x)
lemma gm_p (m) : IsProbabilityMeasure (gm a m) := ⟨by
  --> ⊢ (gm a m) Set.univ = 1
  rw [gm, withDensity_apply _ .univ, Measure.restrict_univ, ← ofReal_integral_eq_lintegral_ofReal (rho_0 ha m).1 (.of_forall (rho_nn a m)), (rho_0 ha m).2]; /-> ⊢ ENNReal.ofReal 1 = 1 -/ simp⟩
lemma gconv (m y : Space) {b : ℝ} (hb : 0 ≤ b) : Has (gm a m) (fun x => exp (-b*‖y-x‖^2)) (√(a/(a+b))^3 * exp (-(a*b/(a+b))*‖m-y‖^2)) := by
  have p : 0 < a+b := by positivity
  refine (Has.dens (rho_c a m).measurable (rho_nn a m)).2 (((rho_0 p ((a+b)⁻¹ • (a • m + b • y))).mul _).cg (fun x => ?_) (mul_one _).symm)
  --> x : Space
  --> ⊢ rho a m x * rexp (-b * ‖y - x‖ ^ 2) = √(a / (a + b)) ^ 3 * … * rho (a + b) ((a + b)⁻¹ • (a • m + b • y)) x
  unfold rho
  --> ⊢ √(a / π) ^ 3 * rexp (-a * ‖x - m‖ ^ 2) * rexp (-b * ‖y - x‖ ^ 2) = … * (√((a + b) / π) ^ 3 * rexp (-(a + b) * ‖x - (a + b)⁻¹ • (a • m + b • y)‖ ^ 2))
  rw [mul_mul_mul_comm, ← mul_pow, ← sqrt_mul (by positivity), mul_assoc, ← exp_add, ← exp_add]
  --> ⊢ √(a / π) ^ 3 * rexp (-a * ‖x - m‖ ^ 2 + -b * ‖y - x‖ ^ 2) = √(a / (a + b) * ((a + b) / π)) ^ 3 * rexp (-(a * b / (a + b)) * ‖m - y‖ ^ 2 + -(a + b) * …)
  congr 2
  --> ⊢ √(a / π) = √(a / (a + b) * ((a + b) / π))
  · congr 1; /-> ⊢ a / π = a / (a + b) * ((a + b) / π) -/ field_simp
  --> ⊢ -a * ‖x - m‖ ^ 2 + -b * ‖y - x‖ ^ 2 = -(a * b / (a + b)) * ‖m - y‖ ^ 2 + …
  · simp [nsq]; field_simp; ring
lemma tint (R : ℝ) : Has (volume.restrict (Set.Ioi 0)) (fun t : ℝ => √(a/(a+t^2))^3 * exp (-(a*t^2/(a+t^2))*R)) (√a * Numerics.boys 0 (a*R)) := by
  have c : Continuous fun u : ℝ => exp (-(a*R)*u^2) := by fun_prop
  have D := fun u => (c.integral_hasStrictDerivAt 0 u).hasDerivAt.const_mul √a
  --> D : ∀ (u : ℝ), HasDerivAt (fun y => √a * ∫ (x : ℝ) in 0..y, rexp (-(a * R) * x ^ 2)) (√a * rexp (-(a * R) * u ^ 2)) u
  have d (t : ℝ) (_ : t ∈ Set.Ici 0) : HasDerivAt (fun t => √a * ∫ u in (0:ℝ)..t/√(a+t^2), exp (-(a*R)*u^2)) (√(a/(a+t^2))^3 * exp (-(a*t^2/(a+t^2))*R)) t := by
    have p : 0 < a+t^2 := by positivity
    refine ((D _).comp t ((hasDerivAt_id' t).fun_div (((hasDerivAt_pow 2 t).const_add a).sqrt p.ne') (by positivity))).congr_deriv ?_
    --> ⊢ √a * rexp (-(a * R) * (t / √(a + t ^ 2)) ^ 2) * ((1 * √(a + t ^ 2) - t * (↑2 * t ^ (2 - 1) / (2 * √(a + t ^ 2)))) / √(a + t ^ 2) ^ 2) = √(a / (a + t ^ 2)) ^ 3 * …
    rw [show -(a*R)*(t/√(a+t^2))^2 = -(a*t^2/(a+t^2))*R by rw [div_pow, sq_sqrt p.le]; ring, sqrt_div ha.le]
    --> ⊢ √a * … * ((1 * √(a + t ^ 2) - t * (↑2 * t ^ (2 - 1) / (2 * √(a + t ^ 2)))) / √(a + t ^ 2) ^ 2) = (√a / √(a + t ^ 2)) ^ 3 * rexp (-(a * t ^ 2 / (a + t ^ 2)) * R)
    field_simp
    --> ⊢ √(a + t ^ 2) ^ 2 * 2 - t * ↑2 * t ^ (2 - 1) = √a ^ 2 * 2
    simp [sq_sqrt p.le, sq_sqrt ha.le]; /-> ⊢ (a + t ^ 2) * 2 - t * 2 * t = a * 2 -/ ring
  have l : Filter.Tendsto (fun t : ℝ => t/√(a+t^2)) .atTop (nhds 1) := by
    have := ((((Filter.tendsto_pow_atTop (α := ℝ) two_ne_zero).const_div_atTop a).add_const 1).sqrt).inv₀ (by simp)
    --> this : Filter.Tendsto (fun x => (√(a / x ^ 2 + 1))⁻¹) Filter.atTop (nhds (√(0 + 1))⁻¹)
    simp only [zero_add, sqrt_one, inv_one] at this
    --> this : Filter.Tendsto (fun x => (√(a / x ^ 2 + 1))⁻¹) Filter.atTop (nhds 1)
    refine this.congr' ?_
    --> ⊢ (fun x => (√(a / x ^ 2 + 1))⁻¹) =ᶠ[Filter.atTop] fun t => t / √(a + t ^ 2)
    filter_upwards [Filter.eventually_gt_atTop 0] with t h
    --> t : ℝ;  h : 0 < t  ⊢ (√(a / t ^ 2 + 1))⁻¹ = t / √(a + t ^ 2)
    rw [div_add_one (by positivity), sqrt_div (by positivity), sqrt_sq h.le, inv_div]
  have L := (D 1).continuousAt.tendsto.comp l
  --> L : Filter.Tendsto ((fun y => √a * ∫ (x : ℝ) in 0..y, rexp (-(a * R) * x ^ 2)) ∘ fun t => t / √(a + t ^ 2)) Filter.atTop (nhds (√a * ∫ (x : ℝ) in 0..1, rexp (-(a * R) * x ^ 2)))
  exact ⟨integrableOn_Ioi_deriv_of_nonneg' d (fun _ _ => by positivity) L, by rw [integral_Ioi_of_hasDerivAt_of_nonneg' d (fun _ _ => by positivity) L]; /-> ⊢ (√a * ∫ (x : ℝ) in 0..1, rexp (-(a * R) * x ^ 2)) - √a * ∫ (u : ℝ) in 0..0 / √(a + 0 ^ 2), rexp (-(a * R) * u ^ 2) = √a * Numerics.boys 0 (a * R) -/ simp [Numerics.boys]⟩
omit ha in
def vc (a R : ℝ) := 2/√π * (√(a/2) * Numerics.boys 0 (a/2*R))
lemma coul2 (m n) : Has ((gm a m).prod (gm a n)) (fun z => 1/‖z.1-z.2‖) (vc a (‖m-n‖^2)) := by
  have := gm_p ha
  --> this : ∀ (m : Space), IsProbabilityMeasure (gm a m)
  have h := Has.fub (ν := (gm a m).prod (gm a n)) (F := fun z : ℝ × Space × Space => exp (-z.1^2*‖z.2.1-z.2.2‖^2)) (by fun_prop) (fun _ => by positivity) (fun t => by
    --> t : ℝ
    --> ⊢ Has ((gm a m).prod (gm a n)) (fun y => rexp (-(t, y).1 ^ 2 * ‖(t, y).2.1 - (t, y).2.2‖ ^ 2)) (√(a / 2 / (a / 2 + t ^ 2)) ^ 3 * rexp (-(a / 2 * t ^ 2 / (a / 2 + t ^ 2)) * ‖m - n‖ ^ 2))
    refine Has.fub (F := fun z : Space × Space => exp (-t^2*‖z.1-z.2‖^2)) (by fun_prop) (fun _ => by positivity) (fun x => by dsimp only; exact gconv ha n x (sq_nonneg t)) (((gconv ha m n (b := a*t^2/(a+t^2)) (by positivity)).mul (√(a/(a+t^2))^3)).cg (fun _ => rfl) ?_)
    --> ⊢ √(a / 2 / (a / 2 + t ^ 2)) ^ 3 * … = √(a / (a + t ^ 2)) ^ 3 * (√(a / (a + a * t ^ 2 / (a + t ^ 2))) ^ 3 * rexp (-(a * (a * t ^ 2 / (a + t ^ 2)) / (a + a * t ^ 2 / (a + t ^ 2))) * ‖m - n‖ ^ 2))
    rw [← mul_assoc, ← mul_pow, ← sqrt_mul (by positivity)]
    --> ⊢ … = √(a / (a + t ^ 2) * (a / (a + a * t ^ 2 / (a + t ^ 2)))) ^ 3 * …
    congr 3 <;> field_simp <;> ring) (tint (half_pos ha) (‖m-n‖^2))
  --> h : Has ((volume.restrict (Set.Ioi 0)).prod ((gm a m).prod (gm a n))) (fun z => rexp (-z.1 ^ 2 * ‖z.2.1 - z.2.2‖ ^ 2)) (√(a / 2) * Numerics.boys 0 (a / 2 * ‖m - n‖ ^ 2))
  refine (Has.mul ⟨h.1.integral_prod_right, (integral_prod_symm _ h.1).symm.trans h.2⟩ (2/√π)).cg (fun z => ?_) rfl
  --> z : Space × Space
  --> ⊢ 1 / ‖z.1 - z.2‖ = 2 / √π * ∫ (x : ℝ) in Set.Ioi 0, rexp (-(x, z).1 ^ 2 * ‖(x, z).2.1 - (x, z).2.2‖ ^ 2) ∂volume
  simp only [show ∀ t : ℝ, -t^2*‖z.1-z.2‖^2 = -‖z.1-z.2‖^2*t^2 from fun _ => by ring]
  --> ⊢ 1 / ‖z.1 - z.2‖ = 2 / √π * ∫ (x : ℝ) in Set.Ioi 0, rexp (-‖z.1 - z.2‖ ^ 2 * x ^ 2) ∂volume
  rw [integral_gaussian_Ioi, sqrt_div pi_pos.le, sqrt_sq (norm_nonneg _)]; /-> ⊢ 1 / ‖z.1 - z.2‖ = 2 / √π * (√π / ‖z.1 - z.2‖ / 2) -/ field_simp
lemma coulN (m : Cf) {p q} (h : p ≠ q) : Has volume (fun x : Cf => (∏ i, rho a (m i) (x i)) * (1/‖x p-x q‖)) (vc a (‖m p-m q‖^2)) := by
  have := gm_p ha
  --> this : ∀ (m : Space), IsProbabilityMeasure (gm a m)
  have nn (x : Cf) : 0 ≤ ∏ i, rho a (m i) (x i) := prod_nonneg fun _ _ => rho_nn _ _ _
  have e : Measure.pi (fun i => gm a (m i)) = volume.withDensity fun x : Cf => .ofReal (∏ i, rho a (m i) (x i)) := by
    refine Measure.pi_eq fun s hs => ?_
    --> s : Fin 12 → Set Space;  hs : ∀ (i : Fin 12), MeasurableSet (s i)
    --> ⊢ (volume.withDensity …) (Set.univ.pi s) = ∏ i, (gm a (m i)) (s i)
    rw [withDensity_apply _ (.univ_pi hs), ← ofReal_integral_eq_lintegral_ofReal (Has.pi fun i => rho_0 ha (m i)).1.restrict (.of_forall nn), volume_pi, Measure.restrict_pi_pi, integral_fintype_prod_eq_prod, ENNReal.ofReal_prod_of_nonneg fun _ _ => integral_nonneg (rho_nn _ _)]
    --> ⊢ ∏ i, ENNReal.ofReal (∫ (x : Space) in s i, rho a (m i) x ∂volume) = ∏ i, (gm a (m i)) (s i)
    refine prod_congr rfl fun i _ => ?_
    --> i : Fin 12;  x✝ : i ∈ univ
    --> ⊢ ENNReal.ofReal (∫ (x : Space) in s i, rho a (m i) x ∂volume) = (gm a (m i)) (s i)
    rw [gm, withDensity_apply _ (hs i), ofReal_integral_eq_lintegral_ofReal (rho_0 ha _).1.restrict (.of_forall (rho_nn _ _))]
  rw [← Has.dens (by fun_prop) nn, ← e]
  --> ⊢ Has (Measure.pi fun i => gm a (m i)) (fun x => 1 / ‖x p - x q‖) (vc a (‖m p - m q‖ ^ 2))
  refine (coul2 ha (m p) (m q)).mp (T := fun x : Cf => (x p, x q)) ⟨by fun_prop, ?_⟩
  --> ⊢ Measure.map (fun x => (x p, x q)) (Measure.pi fun i => gm a (m i)) = (gm a (m p)).prod (gm a (m q))
  have i := (ProbabilityTheory.iIndepFun_pi (μ := fun i => gm a (m i)) (X := fun _ x => x) (fun _ => aemeasurable_id)).indepFun h
  --> i : ProbabilityTheory.IndepFun (fun ω => ω p) (fun ω => ω q) (Measure.pi fun i => gm a (m i))
  rw [(ProbabilityTheory.indepFun_iff_map_prod_eq_prod_map_map (measurable_pi_apply p).aemeasurable (measurable_pi_apply q).aemeasurable).1 i]
  --> ⊢ (Measure.map (fun f => f p) (Measure.pi fun i => gm a (m i))).prod (Measure.map (fun f => f q) (Measure.pi fun i => gm a (m i))) = (gm a (m p)).prod (gm a (m q))
  congr 1 <;> exact (measurePreserving_eval (fun i => gm a (m i)) _).map_eq
end
def Sy := (molecule 12 6 []).perturb (trap ![0.023, 0.023, 0.023])
def ee (i : Fin 12) (k : Fin 3) : Cf := Pi.single i (EuclideanSpace.single k 1)
def Pot (x : Cf) : ℝ := ∑ i, ∑ j ∈ Iio i, 1/‖x i-x j‖ + ∑ i, ∑ k, (0.023*x i k)^2/2
def Kin (f : Cf → ℝ) (x : Cf) : ℝ := ∑ i, ∑ k, fderiv ℝ f x (ee i k)^2/2
lemma en_eq (f) : Sy.energy f = ∫ x, Kin f x + Pot x * f x^2 := by
  have (k : Fin 3) : ![(0.023:ℝ),0.023,0.023] k = 0.023 := by fin_cases k <;> rfl
  simp only [Particles.energy, Sy, Particles.perturb, molecule, kinetic, coulomb, trap, this, nuclearRepulsion, List.map_nil, List.sum_nil, sub_zero, add_zero, mul_one]; /-> ⊢ ∫ (x : Fin 12 → Space), ∑ x_1, ∑ x_2, (fderiv ℝ f x) (Pi.single x_1 (EuclideanSpace.single x_2 1)) ^ 2 / 2 + (∑ x_1, ∑ j < x_1, 1 / ‖x x_1 - x j‖ + ∑ x_1, ∑ x_2, (23e-3 * (x x_1).ofLp x_2) ^ 2 / 2) * f x ^ 2 = … -/ rfl
lemma pot_int {f : Cf → ℝ} (c : Continuous f) (s : HasCompactSupport f) : Integrable fun x => Pot x * f x := by
  simp only [Pot, add_mul]
  --> ⊢ Integrable (fun x => (∑ i, ∑ j < i, 1 / ‖x i - x j‖) * f x + (∑ x_1, ∑ x_2, (23e-3 * (x x_1).ofLp x_2) ^ 2 / 2) * f x) volume
  refine .add ?_ (Continuous.integrable_of_hasCompactSupport (by fun_prop) s.mul_left)
  --> ⊢ Integrable (fun x => (∑ i, ∑ j < i, 1 / ‖x i - x j‖) * f x) volume
  simp only [sum_mul]
  --> ⊢ Integrable (fun x => ∑ x_1, ∑ i < x_1, 1 / ‖x x_1 - x i‖ * f x) volume
  refine integrable_finset_sum _ fun i _ => integrable_finset_sum _ fun j h => ?_
  --> i : Fin 12;  x✝ : i ∈ univ;  j : Fin 12;  h : j ∈ Iio i
  --> ⊢ Integrable (fun x => 1 / ‖x i - x j‖ * f x) volume
  have p (x : Cf) : ∏ i, rho 1 0 (x i) ≠ 0 := by unfold rho; /-> ⊢ ∏ i, √(1 / π) ^ 3 * rexp (-1 * ‖x i - 0‖ ^ 2) ≠ 0 -/ positivity
  have c' : Continuous fun x : Cf => f x * (∏ i, rho 1 0 (x i))⁻¹ := c.mul (.inv₀ (by fun_prop) p)
  obtain ⟨C, b⟩ := c'.bounded_above_of_compact_support s.mul_right
  --> C : ℝ;  b : ∀ (x : Cf), ‖f x * (∏ i, rho 1 0 (x i))⁻¹‖ ≤ C
  refine ((coulN one_pos 0 (mem_Iio.1 h).ne').1.bdd_mul c'.aestronglyMeasurable (.of_forall b)).congr (.of_forall fun x => ?_)
  --> x : Cf
  --> ⊢ (fun x => f x * (∏ i, rho 1 0 (x i))⁻¹ * ((∏ i, rho 1 (0 i) (x i)) * (1 / ‖x i - x j‖))) x = (fun x => 1 / ‖x i - x j‖ * f x) x
  have := p x
  --> this : ∏ i, rho 1 0 (x i) ≠ 0
  simp only [Pi.zero_apply]; /-> ⊢ f x * (∏ i, rho 1 0 (x i))⁻¹ * ((∏ i, rho 1 0 (x i)) * (1 / ‖x i - x j‖)) = 1 / ‖x i - x j‖ * f x -/ field_simp
lemma cs_sq {f : Cf → ℝ} (s : HasCompactSupport f) : HasCompactSupport fun x => f x^2 := s.comp_left (g := fun x => x^2) (by simp)
lemma cs_int {f : Cf → ℝ} (c : Continuous f) (s : HasCompactSupport f) : Integrable fun x => f x^2 := (c.pow 2).integrable_of_hasCompactSupport (cs_sq s)
lemma fd_c {f : Cf → ℝ} (c : ContDiff ℝ (⊤:ℕ∞) f) (v) : Continuous fun x => fderiv ℝ f x v := (c.continuous_fderiv (by simp)).clm_apply continuous_const
lemma kin_int {f : Cf → ℝ} (c : ContDiff ℝ (⊤:ℕ∞) f) (s : HasCompactSupport f) : Integrable (Kin f) :=
  integrable_finset_sum _ fun i _ => integrable_finset_sum _ fun j h => (cs_int (fd_c c _) (s.fderiv_apply ℝ _)).div_const _
lemma nrm {f : Cf → ℝ} {E : ℝ} (c : ContDiff ℝ (⊤:ℕ∞) f) (s : HasCompactSupport f) (p : Pauli 6 f) (h : Sy.energy f < E * ∫ x, f x^2) : ∃ g, Sy.IsState g ∧ Sy.energy g < E := by
  have e : 0 ≤ Sy.energy f := by rw [en_eq]; unfold Kin Pot; /-> ⊢ 0 ≤ ∫ (x : Cf), ∑ i, ∑ k, (fderiv ℝ f x) (ee i k) ^ 2 / 2 + (∑ i, ∑ j < i, 1 / ‖x i - x j‖ + ∑ i, ∑ k, (23e-3 * (x i).ofLp k) ^ 2 / 2) * f x ^ 2 -/ positivity
  have n : 0 < ∫ x, f x^2 := lt_of_le_of_ne (by positivity) fun z => by rw [← z] at h; /-> h : Sy.energy f < E * 0;  z : 0 = ∫ (x : Cf), f x ^ 2  ⊢ False -/ linarith
  obtain ⟨t, ht⟩ : ∃ t : ℝ, t^2 = (∫ x, f x^2)⁻¹ := ⟨_, sq_sqrt (by positivity)⟩
  refine ⟨fun x => t * f x, ⟨contDiff_const.mul c, s.mul_left, fun i j a b x => by simp [p i j a b x], by simp [mul_pow, integral_const_mul, ht, n.ne']⟩, lt_of_eq_of_lt (b := t^2*Sy.energy f) ?_ (by rwa [ht, inv_mul_lt_iff₀' n])⟩
  --> ⊢ (Sy.energy fun x => t * f x) = t ^ 2 * Sy.energy f
  rw [en_eq, en_eq, ← integral_const_mul]; congr 1; ext x
  --> x : Cf  ⊢ Kin (fun x => t * f x) x + Pot x * (t * f x) ^ 2 = t ^ 2 * (Kin f x + Pot x * f x ^ 2)
  simp [Kin, fderiv_const_mul (c.differentiable (by simp) x), mul_pow, mul_div_assoc, ← mul_sum]; /-> ⊢ t ^ 2 * ∑ i, ∑ i_1, (fderiv ℝ f x) (ee i i_1) ^ 2 / 2 + Pot x * (t ^ 2 * f x ^ 2) = t ^ 2 * (∑ i, ∑ k, (fderiv ℝ f x) (ee i k) ^ 2 / 2 + Pot x * f x ^ 2) -/ ring
lemma cutoff {f : Cf → ℝ} {E n k v : ℝ} (c : ContDiff ℝ (⊤:ℕ∞) f) (p : Pauli 6 f) (hn : Has volume (fun x => f x^2) n) (hk : Has volume (Kin f) k)
    (hv : Has volume (fun x => Pot x * f x^2) v) (h : k+v < E*n) : ∃ g, Sy.IsState g ∧ Sy.energy g < E := by
  obtain ⟨b, bc, bs, b0, bp⟩ : ∃ b : Cf → ℝ, ContDiff ℝ (⊤:ℕ∞) b ∧ HasCompactSupport b ∧ b 0 = 1 ∧ ∀ x (s : Equiv.Perm (Fin 12)), b (x ∘ s) = b x := by
    let b : ContDiffBump (0:Space) := default
    refine ⟨fun x => ∏ i, b (x i), contDiff_prod fun i _ => b.contDiff.comp (contDiff_apply ℝ _ i), .intro (isCompact_univ_pi fun _ => b.hasCompactSupport) fun x h => ?_, prod_eq_one fun _ _ => b.eventuallyEq_one.eq_of_nhds, fun x s => Equiv.prod_comp s fun i => b (x i)⟩
    --> x : Cf;  h : x ∉ Set.univ.pi fun x => tsupport ↑b  ⊢ ∏ i, ↑b (x i) = 0
    obtain ⟨i, h⟩ := not_forall.1 (mt Set.mem_univ_pi.2 h)
    --> i : Fin 12;  h : x i ∉ tsupport ↑b
    exact prod_eq_zero (mem_univ i) (image_eq_zero_of_notMem_tsupport h)
  let g (t : ℝ) (x : Cf) := b (t • x) * f x
  have gc t : ContDiff ℝ (⊤:ℕ∞) (g t) := by fun_prop
  have gd t x w : fderiv ℝ (g t) x w = b (t • x) * fderiv ℝ f x w + t * fderiv ℝ b (t • x) w * f x := by
    have : HasFDerivAt (g t) _ x := ((bc.differentiable (by simp) _).hasFDerivAt.comp x ((hasFDerivAt_id x).const_smul t)).mul (c.differentiable (by simp) x).hasFDerivAt
    --> this : HasFDerivAt (g t) ((b ∘ (t • id)) x • fderiv ℝ f x + f x • fderiv ℝ b ((t • id) x) ∘SL (t • ContinuousLinearMap.id ℝ Cf)) x
    rw [this.fderiv]; simp; /-> ⊢ f x * (t * (fderiv ℝ b (t • x)) w) = t * (fderiv ℝ b (t • x)) w * f x -/ ring
  have cb := bc.continuous
  --> cb : Continuous b
  have bd {u : Cf → ℝ} (c : Continuous u) (s : HasCompactSupport u) : ∃ C, ∀ x, u x^2 ≤ C := by
    obtain ⟨C, h⟩ := (c.pow 2).bounded_above_of_compact_support (cs_sq s)
    --> C : ℝ;  h : ∀ (x : Cf), ‖(u ^ 2) x‖ ≤ C
    exact ⟨C, fun x => (le_abs_self _).trans (h x)⟩
  obtain ⟨C, hC⟩ := bd cb bs
  --> C : ℝ;  hC : ∀ (x : Cf), b x ^ 2 ≤ C
  choose D hD using fun w => bd (fd_c bc w) (bs.fderiv_apply ℝ w)
  --> D : Cf → ℝ;  hD : ∀ (w x : Cf), (fderiv ℝ b x) w ^ 2 ≤ D w
  have L {u : Cf → ℝ} (i : Integrable fun x => u x * f x^2) : Continuous fun t => ∫ x, u x * g t x^2 := by
    simp only [g, mul_pow, mul_left_comm (u _)]
    --> ⊢ Continuous fun t => ∫ (x : Cf), b (t • x) ^ 2 * (u x * f x ^ 2)
    refine continuous_of_dominated (fun t => .mul (by fun_prop) i.1) (fun t => .of_forall fun x => ?_) (i.norm.const_mul C) (.of_forall fun x => by fun_prop)
    --> t : ℝ;  x : Cf  ⊢ ‖b (t • x) ^ 2 * (u x * f x ^ 2)‖ ≤ C * ‖u x * f x ^ 2‖
    rw [norm_mul, norm_of_nonneg (sq_nonneg _)]; gcongr; /-> ⊢ b (t • x) ^ 2 ≤ C -/ apply hC
  have K : ContinuousAt (fun t => ∫ x, Kin (g t) x) 0 := by
    refine continuousAt_of_dominated (.of_forall fun t => Continuous.aestronglyMeasurable (continuous_finset_sum _ fun _ _ => continuous_finset_sum _ fun _ _ => ((fd_c (gc t) _).pow 2).div_const _)) ?_ ((hk.1.const_mul (2*C)).add (hn.1.const_mul (∑ i, ∑ k, D (ee i k)))) (.of_forall fun x => Continuous.continuousAt ?_)
    --> ⊢ ∀ᶠ (x : ℝ) in nhds 0, ∀ᵐ (a : Cf), ‖Kin (g x) a‖ ≤ ((fun x => 2 * C * Kin f x) + fun x => (∑ i, ∑ k, D (ee i k)) * f x ^ 2) a
    · filter_upwards [Ioo_mem_nhds (a := (-1:ℝ)) (by simp) one_pos] with t ht
      --> t : ℝ;  ht : t ∈ Set.Ioo (-1) 1
      --> ⊢ ∀ᵐ (a : Cf), ‖Kin (g t) a‖ ≤ ((fun x => 2 * C * Kin f x) + fun x => (∑ i, ∑ k, D (ee i k)) * f x ^ 2) a
      refine .of_forall fun x => ?_
      --> x : Cf  ⊢ ‖Kin (g t) x‖ ≤ ((fun x => 2 * C * Kin f x) + fun x => (∑ i, ∑ k, D (ee i k)) * f x ^ 2) x
      rw [norm_of_nonneg (by unfold Kin; /-> ⊢ 0 ≤ ∑ i, ∑ k, (fderiv ℝ (g t) x) (ee i k) ^ 2 / 2 -/ positivity)]
      --> ⊢ Kin (g t) x ≤ ((fun x => 2 * C * Kin f x) + fun x => (∑ i, ∑ k, D (ee i k)) * f x ^ 2) x
      simp only [Kin, Pi.add_apply, mul_sum, sum_mul, ← sum_add_distrib, gd]
      --> ⊢ ∑ x_1, ∑ x_2, (b (t • x) * (fderiv ℝ f x) (ee x_1 x_2) + t * (fderiv ℝ b (t • x)) (ee x_1 x_2) * f x) ^ 2 / 2 ≤ ∑ x_1, ∑ x_2, (2 * C * ((fderiv ℝ f x) (ee x_1 x_2) ^ 2 / 2) + D (ee x_1 x_2) * f x ^ 2)
      refine sum_le_sum fun i _ => sum_le_sum fun k _ => ?_
      --> hk : Has volume (Kin f) k✝;  h : k✝ + v < E * n;  i : Fin 12;  x✝¹ : i ∈ univ;  k : Fin 3
      --> x✝ : k ∈ univ
      --> ⊢ (b (t • x) * (fderiv ℝ f x) (ee i k) + t * (fderiv ℝ b (t • x)) (ee i k) * f x) ^ 2 / 2 ≤ 2 * C * ((fderiv ℝ f x) (ee i k) ^ 2 / 2) + D (ee i k) * f x ^ 2
      have : t^2 ≤ 1 := by nlinarith [ht.1, ht.2]
      have := mul_le_mul_of_nonneg_right (mul_le_mul this (hD (ee i k) (t • x)) (sq_nonneg _) zero_le_one) (sq_nonneg (f x))
      --> this : t ^ 2 * (fderiv ℝ b (t • x)) (ee i k) ^ 2 * f x ^ 2 ≤ 1 * D (ee i k) * f x ^ 2
      have := mul_le_mul_of_nonneg_right (hC (t • x)) (sq_nonneg (fderiv ℝ f x (ee i k)))
      --> this : b (t • x) ^ 2 * (fderiv ℝ f x) (ee i k) ^ 2 ≤ C * (fderiv ℝ f x) (ee i k) ^ 2
      linarith [sq_nonneg (b (t • x) * fderiv ℝ f x (ee i k) - t * fderiv ℝ b (t • x) (ee i k) * f x)]
    --> x : Cf  ⊢ Continuous fun x_1 => Kin (g x_1) x
    · simp only [Kin, gd]; have := bc.continuous_fderiv (by simp); /-> this : Continuous (fderiv ℝ b)  ⊢ Continuous fun x_1 => ∑ x_2, ∑ x_3, (b (x_1 • x) * (fderiv ℝ f x) (ee x_2 x_3) + x_1 * (fderiv ℝ b (x_1 • x)) (ee x_2 x_3) * f x) ^ 2 / 2 -/ fun_prop
  have g0 : g 0 = f := by simp [g, b0]
  have := (K.add (L hv.1).continuousAt).eventually_lt (L (hn.mul E).1).continuousAt (by simpa only [Pi.add_apply, g0, hk.2, hv.2, (hn.mul E).2] using h)
  --> this : ∀ᶠ (x : ℝ) in nhds 0, ((fun t => ∫ (x : Cf), Kin (g t) x) + fun t => ∫ (x : Cf), Pot x * g t x ^ 2) x < ∫ (x_1 : Cf), E * g x x_1 ^ 2
  obtain ⟨t, t0, ht⟩ := this.exists_gt
  --> t : ℝ;  t0 : 0 < t
  --> ht : ((fun t => ∫ (x : Cf), Kin (g t) x) + fun t => ∫ (x : Cf), Pot x * g t x ^ 2) t < ∫ (x : Cf), E * g t x ^ 2
  have s : HasCompactSupport (g t) := (bs.comp_smul t0.ne').mul_right
  refine nrm (gc t) s (fun i j a b x => ?_) ?_
  --> bc : ContDiff ℝ (↑⊤) b✝;  bs : HasCompactSupport b✝;  b0 : b✝ 0 = 1
  --> bp : ∀ (x : Fin 12 → Space) (s : Equiv.Perm (Fin 12)), b✝ (x ∘ ⇑s) = b✝ x
  --> gd : ∀ (t : ℝ) (x w : Cf), (fderiv ℝ (g t) x) w = b✝ (t • x) * (fderiv ℝ f x) w + t * (fderiv ℝ b✝ (t • x)) w * f x
  --> cb : Continuous b✝;  hC : ∀ (x : Cf), b✝ x ^ 2 ≤ C;  hD : ∀ (w x : Cf), (fderiv ℝ b✝ x) w ^ 2 ≤ D w
  --> i j : Fin 12;  a : i ≠ j;  b : ↑i < 6 ↔ ↑j < 6;  x : Fin 12 → Space
  --> ⊢ g t (x ∘ ⇑(Equiv.swap i j)) = -g t x
  · simp only [g, p i j a b x]; rw [← bp (t • x) (Equiv.swap i j), mul_neg]; /-> ⊢ -(b✝ (t • x ∘ ⇑(Equiv.swap i j)) * f x) = -(b✝ ((t • x) ∘ ⇑(Equiv.swap i j)) * f x) -/ rfl
  --> ⊢ Sy.energy (g t) < E * ∫ (x : Cf), g t x ^ 2
  · rwa [en_eq, integral_add (kin_int (gc t) s) (pot_int (f := fun x => g t x^2) ((gc t).continuous.pow 2) (cs_sq s)), ← integral_const_mul]
lemma offd {n} (f : Fin n → Fin n → ℝ) (h : ∀ i j, f i j = f j i) : ∑ i, ∑ j ∈ univ.erase i, f i j = 2 * ∑ i, ∑ j ∈ Iio i, f i j := by
  have (i : Fin n) : univ.erase i = Iio i ∪ Ioi i := by ext; simp; try omega
  simp only [this, sum_union (disjoint_Ioi_Iio _).symm, sum_add_distrib, two_mul]
  congr 1
  rw [sum_comm' (t' := univ) (s' := fun j => Iio j) (by simp)]; simp only [h]
lemma fd_line {f : Cf → ℝ} {x v d} (c : ContDiff ℝ (⊤:ℕ∞) f) (h : HasDerivAt (fun t : ℝ => f (x + t • v)) d 0) : fderiv ℝ f x v = d :=
  ((c.differentiable (by simp) x).hasFDerivAt.hasLineDerivAt v).unique h
def Gs (a : ℝ) (c x : Cf) := ∏ i, √(√(a/π)^3) * exp (-a/2*‖x i-c i‖^2)
@[fun_prop] lemma Gs_c (a c) : ContDiff ℝ (⊤:ℕ∞) (Gs a c) := contDiff_prod fun i _ => by simp only [nsq]; /-> ⊢ ContDiff ℝ ↑⊤ fun y => √(√(a / π) ^ 3) * rexp (-a / 2 * ((y i - c i).ofLp 0 ^ 2 + (y i - c i).ofLp 1 ^ 2 + (y i - c i).ofLp 2 ^ 2)) -/ fun_prop
lemma Gs_d (a c x i k) : fderiv ℝ (Gs a c) x (ee i k) = -a*(x i k-c i k)*Gs a c x := by
  apply fd_line (Gs_c a c)
  --> ⊢ HasDerivAt (fun t => Gs a c (x + t • ee i k)) (-a * ((x i).ofLp k - (c i).ofLp k) * Gs a c x) 0
  simp only [Gs, prod_mul_distrib, ← exp_sum]
  --> ⊢ HasDerivAt (fun t => (∏ x, √(√(a / π) ^ 3)) * rexp (∑ x_1, -a / 2 * ‖(x + t • ee i k) x_1 - c x_1‖ ^ 2)) (-a * ((x i).ofLp k - (c i).ofLp k) * ((∏ x, √(√(a / π) ^ 3)) * rexp (∑ x_1, -a / 2 * ‖x x_1 - c x_1‖ ^ 2))) 0
  refine ((HasDerivAt.fun_sum fun j _ => (((((hasDerivAt_id' (0:ℝ)).smul_const (ee i k j)).const_add (x j)).sub_const (c j)).norm_sq).const_mul (-a/2)).exp.const_mul _).congr_deriv ?_
  --> ⊢ (∏ x, √(√(a / π) ^ 3)) * (rexp (∑ i_1, -a / 2 * ‖x i_1 + 0 • ee i k i_1 - c i_1‖ ^ 2) * ∑ i_1, -a / 2 * (2 * inner ℝ (x i_1 + 0 • ee i k i_1 - c i_1) (1 • ee i k i_1))) = -a * ((x i).ofLp k - (c i).ofLp k) * …
  simp only [zero_smul, add_zero, one_smul]
  --> ⊢ (∏ x, √(√(a / π) ^ 3)) * (… * ∑ x_1, -a / 2 * (2 * inner ℝ (x x_1 - c x_1) (ee i k x_1))) = -a * ((x i).ofLp k - (c i).ofLp k) * ((∏ x, √(√(a / π) ^ 3)) * rexp (∑ x_1, -a / 2 * ‖x x_1 - c x_1‖ ^ 2))
  rw [sum_eq_single (f := fun j => -a/2*(2*inner ℝ (x j-c j) (ee i k j))) i (fun j _ h => by simp [ee, h]) (by simp)]
  --> ⊢ (∏ x, √(√(a / π) ^ 3)) * (… * (-a / 2 * (2 * inner ℝ (x i - c i) (ee i k i)))) = …
  simp [ee, EuclideanSpace.inner_single_right]; /-> ⊢ √(√(a / π) ^ 3) ^ 12 * (… * (-a / 2 * (2 * ((x i).ofLp k - (c i).ofLp k)))) = -(a * ((x i).ofLp k - (c i).ofLp k) * (√(√(a / π) ^ 3) ^ 12 * …)) -/ ring
def md (b c : Space) : Space := (1/2:ℝ) • (b+c)
def So (a : ℝ) (b c : Space) := exp (-a/4*‖b-c‖^2)
lemma Gs_mul (a b c x) : Gs a b x * Gs a c x = (∏ i, So a (b i) (c i)) * ∏ i, rho a (md (b i) (c i)) (x i) := by
  unfold Gs; rw [← prod_mul_distrib, ← prod_mul_distrib]; refine prod_congr rfl fun i _ => ?_
  --> i : Fin 12;  x✝ : i ∈ univ
  --> ⊢ √(√(a / π) ^ 3) * rexp (-a / 2 * ‖x i - b i‖ ^ 2) * (√(√(a / π) ^ 3) * rexp (-a / 2 * ‖x i - c i‖ ^ 2)) = So a (b i) (c i) * rho a (md (b i) (c i)) (x i)
  rw [mul_mul_mul_comm, mul_self_sqrt (by positivity), rho, So, mul_left_comm (exp _), ← exp_add, ← exp_add]
  --> ⊢ √(a / π) ^ 3 * rexp (-a / 2 * ‖x i - b i‖ ^ 2 + -a / 2 * ‖x i - c i‖ ^ 2) = √(a / π) ^ 3 * rexp (-a / 4 * ‖b i - c i‖ ^ 2 + -a * ‖x i - md (b i) (c i)‖ ^ 2)
  congr 2; simp [nsq, md]; ring
def ho (a E : ℝ) (b c : Space) := (a*3/4 - a^2*‖b-c‖^2/8 + 0.023^2/2*(3/(2*a)+‖md b c‖^2) - E/12)/11
def ww (a E : ℝ) (b c d e : Space) := vc a (‖md b c-md d e‖^2) + ho a E b c + ho a E d e
def KK (a E : ℝ) (b c : Cf) := (∏ i, So a (b i) (c i)) * ∑ p, ∑ q ∈ univ.erase p, ww a E (b p) (c p) (b q) (c q)
lemma trial {I : Type} [Fintype I] {a E : ℝ} (ha : 0 < a) (c : I → ℝ) (z : I → Cf) (p : Pauli 6 fun x => ∑ s, c s * Gs a (z s) x)
    (h : ∑ s, ∑ t, c s * c t * KK a E (z s) (z t) < 0) : ∃ g, Sy.IsState g ∧ Sy.energy g < E := by
  have L {F : Cf → Cf → Cf → ℝ} {v : Cf → Cf → ℝ} (h : ∀ b d, Has volume (fun x : Cf => (∏ i, rho a (md (b i) (d i)) (x i)) * F b d x) (v b d)) :
      Has volume (fun x => ∑ s, ∑ t, c s * c t * (Gs a (z s) x * Gs a (z t) x) * F (z s) (z t) x) (∑ s, ∑ t, (c s * c t * ∏ i, So a (z s i) (z t i)) * v (z s) (z t)) :=
    Has.sum _ fun s _ => Has.sum _ fun t _ => ((h _ _).mul _).cg (fun x => by rw [Gs_mul]; ring) rfl
  have Q (m b d : Cf) (r : ℝ) : Has volume (fun x : Cf => (∏ i, rho a (m i) (x i)) * ∑ i, ∑ k, r*((x i k-b i k)*(x i k-d i k))) (∑ i, ∑ k, r*(1/(2*a)+(m i k-b i k)*(m i k-d i k))) := by
    simp only [mul_sum]
    --> ⊢ Has volume (fun x => ∑ x_1, ∑ i, (∏ i, rho a (m i) (x i)) * (r * (((x x_1).ofLp i - (b x_1).ofLp i) * ((x x_1).ofLp i - (d x_1).ofLp i)))) (∑ x, ∑ x_1, r * (1 / (2 * a) + ((m x).ofLp x_1 - (b x).ofLp x_1) * ((m x).ofLp x_1 - (d x).ofLp x_1)))
    exact Has.sum _ fun i _ => Has.sum _ fun k _ => ((Has.one (fun i => rho_0 ha (m i)) i (rho_2 ha _ k (b i k) (d i k))).mul r).cg (fun x => by ring) rfl
  have N := L (F := fun _ _ _ => 1) (v := fun _ _ => 1) fun b d => (Has.pi fun i => rho_0 ha (md (b i) (d i))).cg (by simp) (by simp)
  --> N : Has volume (fun x => ∑ s, ∑ t, c s * c t * (Gs a (z s) x * Gs a (z t) x) * 1) (∑ s, ∑ t, (c s * c t * ∏ i, So a (z s i) (z t i)) * 1)
  have K := L fun b d => Q (fun i => md (b i) (d i)) b d (a^2/2)
  --> K : Has volume (fun x => ∑ s, ∑ t, c s * c t * (Gs a (z s) x * Gs a (z t) x) * ∑ i, ∑ k, a ^ 2 / 2 * (((x i).ofLp k - (z s i).ofLp k) * ((x i).ofLp k - (z t i).ofLp k))) (∑ s, ∑ t, (c s * c t * ∏ i, So a (z s i) (z t i)) * ∑ i, ∑ k, a ^ 2 / 2 * (1 / (2 * a) + ((md (z s i) (z t i)).ofLp k - (z s i).ofLp k) * ((md (z s i) (z t i)).ofLp k - (z t i).ofLp k)))
  have V := L (F := fun _ _ => Pot) fun b d => ((Has.sum univ fun i _ => Has.sum (Iio i) fun j h => coulN ha (fun i => md (b i) (d i)) (mem_Iio.1 h).ne').add (Q (fun i => md (b i) (d i)) 0 0 (0.023^2/2))).cg (fun x => by
    --> b d x : Cf
    --> ⊢ (∏ i, rho a (md (b i) (d i)) (x i)) * Pot x = ∑ i, ∑ i_1 < i, (∏ i, rho a (md (b i) (d i)) (x i)) * (1 / ‖x i - x i_1‖) + (∏ i, rho a (md (b i) (d i)) (x i)) * ∑ i, ∑ k, 23e-3 ^ 2 / 2 * (((x i).ofLp k - (0 i).ofLp k) * ((x i).ofLp k - (0 i).ofLp k))
    simp only [Pot, mul_add, mul_sum]; congr 1; refine sum_congr rfl fun _ _ => sum_congr rfl fun _ _ => ?_; simp only [Pi.zero_apply, PiLp.zero_apply]; ring) rfl
  --> V : Has volume (fun x => ∑ s, ∑ t, c s * c t * (Gs a (z s) x * Gs a (z t) x) * Pot x) (∑ s, ∑ t, (c s * c t * ∏ i, So a (z s i) (z t i)) * (∑ i, ∑ i_1 < i, vc a (‖md (z s i) (z t i) - md (z s i_1) (z t i_1)‖ ^ 2) + ∑ i, ∑ k, 23e-3 ^ 2 / 2 * (1 / (2 * a) + ((md (z s i) (z t i)).ofLp k - (0 i).ofLp k) * ((md (z s i) (z t i)).ofLp k - (0 i).ofLp k))))
  refine cutoff (by fun_prop) p (N.cg (fun x => ?_) rfl) (K.cg (fun x => ?_) rfl) (V.cg (fun x => ?_) rfl) ?_
  --> x : Cf  ⊢ (∑ s, c s * Gs a (z s) x) ^ 2 = ∑ s, ∑ t, c s * c t * (Gs a (z s) x * Gs a (z t) x) * 1
  · rw [sq, sum_mul_sum]; /-> ⊢ ∑ i, ∑ j, c i * Gs a (z i) x * (c j * Gs a (z j) x) = ∑ s, ∑ t, c s * c t * (Gs a (z s) x * Gs a (z t) x) * 1 -/ exact sum_congr rfl fun _ _ => sum_congr rfl fun _ _ => by ring
  --> x : Cf
  --> ⊢ Kin (fun x => ∑ s, c s * Gs a (z s) x) x = ∑ s, ∑ t, c s * c t * (Gs a (z s) x * Gs a (z t) x) * ∑ i, ∑ k, a ^ 2 / 2 * (((x i).ofLp k - (z s i).ofLp k) * ((x i).ofLp k - (z t i).ofLp k))
  · rw [Kin, (HasFDerivAt.fun_sum fun s _ => ((Gs_c a (z s)).differentiable (by simp) x).hasFDerivAt.const_mul (c s)).fderiv]
    --> ⊢ ∑ i, ∑ k, (∑ i, c i • fderiv ℝ (Gs a (z i)) x) (ee i k) ^ 2 / 2 = …
    simp only [ContinuousLinearMap.sum_apply, ContinuousLinearMap.smul_apply, smul_eq_mul, Gs_d, sq, sum_mul_sum]
    --> ⊢ ∑ x_1, ∑ x_2, (∑ i, ∑ j, c i * (-a * ((x x_1).ofLp x_2 - (z i x_1).ofLp x_2) * Gs a (z i) x) * (c j * (-a * ((x x_1).ofLp x_2 - (z j x_1).ofLp x_2) * Gs a (z j) x))) / 2 = ∑ x_1, ∑ x_2, c x_1 * c x_2 * (Gs a (z x_1) x * Gs a (z x_2) x) * ∑ x_3, ∑ x_4, a * a / 2 * (((x x_3).ofLp x_4 - (z x_1 x_3).ofLp x_4) * ((x x_3).ofLp x_4 - (z x_2 x_3).ofLp x_4))
    simp only [mul_sum, sum_div, sum_comm (γ := Fin 3) (α := I), sum_comm (γ := Fin 12) (α := I)]
    --> ⊢ ∑ x_1, ∑ y, ∑ x_2, ∑ x_3, c x_1 * (-a * ((x x_2).ofLp x_3 - (z x_1 x_2).ofLp x_3) * Gs a (z x_1) x) * (c y * (-a * ((x x_2).ofLp x_3 - (z y x_2).ofLp x_3) * Gs a (z y) x)) / 2 = ∑ x_1, ∑ x_2, ∑ x_3, ∑ i, … * (a * a / 2 * (((x x_3).ofLp i - (z x_1 x_3).ofLp i) * ((x x_3).ofLp i - (z x_2 x_3).ofLp i)))
    iterate 4 refine sum_congr rfl fun _ _ => ?_
    --> x✝⁷ : I;  x✝⁶ : x✝⁷ ∈ univ;  x✝⁵ : I;  x✝⁴ : x✝⁵ ∈ univ;  x✝³ : Fin 12;  x✝² : x✝³ ∈ univ
    --> x✝¹ : Fin 3;  x✝ : x✝¹ ∈ univ
    --> ⊢ c x✝⁷ * (-a * ((x x✝³).ofLp x✝¹ - (z x✝⁷ x✝³).ofLp x✝¹) * Gs a (z x✝⁷) x) * (c x✝⁵ * (-a * ((x x✝³).ofLp x✝¹ - (z x✝⁵ x✝³).ofLp x✝¹) * Gs a (z x✝⁵) x)) / 2 = c x✝⁷ * c x✝⁵ * (Gs a (z x✝⁷) x * Gs a (z x✝⁵) x) * (a * a / 2 * (((x x✝³).ofLp x✝¹ - (z x✝⁷ x✝³).ofLp x✝¹) * ((x x✝³).ofLp x✝¹ - (z x✝⁵ x✝³).ofLp x✝¹)))
    ring
  --> x : Cf
  --> ⊢ Pot x * (∑ s, c s * Gs a (z s) x) ^ 2 = ∑ s, ∑ t, c s * c t * (Gs a (z s) x * Gs a (z t) x) * Pot x
  · rw [sq, sum_mul_sum]; simp only [mul_sum]; /-> ⊢ ∑ x_1, ∑ i, Pot x * (c x_1 * Gs a (z x_1) x * (c i * Gs a (z i) x)) = … -/ exact sum_congr rfl fun _ _ => sum_congr rfl fun _ _ => by ring
  · rw [← sub_neg]; refine lt_of_eq_of_lt ?_ (div_neg_of_neg_of_pos h two_pos)
    simp only [mul_sum (a := E), sum_div, ← sum_add_distrib (ι := I), ← sum_sub_distrib (ι := I)]
    refine sum_congr rfl fun s _ => sum_congr rfl fun t _ => ?_
    --> s : I;  x✝¹ : s ∈ univ;  t : I;  x✝ : t ∈ univ  ⊢ (long)
    generalize z s = b; generalize z t = d
    --> b d : Cf  ⊢ (long)
    have e : ∑ i, ∑ k, a^2/2*(1/(2*a)+(md (b i) (d i) k-b i k)*(md (b i) (d i) k-d i k)) = ∑ i, (11*ho a E (b i) (d i) + E/12 - ∑ k, 0.023^2/2*(1/(2*a)+(md (b i) (d i) k-(0:Cf) i k)*(md (b i) (d i) k-(0:Cf) i k))) := by
      refine sum_congr rfl fun i _ => ?_
      --> i : Fin 12;  x✝ : i ∈ univ  ⊢ … = 11 * ho a E (b i) (d i) + E / 12 - …
      simp only [ho, nsq, Fin.sum_univ_three]; simp [md]; field_simp; ring
    rw [e]; simp only [KK, ww, sum_add_distrib (ι := Fin 12), sum_sub_distrib]
    rw [offd _ fun i j => by rw [norm_sub_rev]]
    simp only [sum_erase_eq_sub (mem_univ _), sum_sub_distrib, sum_const, card_univ, Fintype.card_fin, nsmul_eq_mul, ← mul_sum]; push_cast; ring
lemma final {L U : ℝ} (l : ∀ f, Sy.IsState f → L ≤ Sy.energy f) (u : ∃ g, Sy.IsState g ∧ Sy.energy g < U) : Claim L ∧ ¬Claim U := by
  obtain ⟨g, a, b⟩ := u
  --> g : (Fin 12 → Space) → ℝ;  a : Sy.IsState g;  b : Sy.energy g < U
  have : L ∈ lowerBounds (Sy.energy '' {f | Sy.IsState f}) := by rintro _ ⟨f, h, rfl⟩; /-> f : (Fin 12 → Space) → ℝ;  h : f ∈ {f | Sy.IsState f}  ⊢ L ≤ Sy.energy f -/ exact l f h
  exact ⟨le_csInf ⟨_, g, a, rfl⟩ this, not_le.2 ((csInf_le ⟨L, this⟩ ⟨g, a, rfl⟩).trans_lt b)⟩
open Equiv
abbrev F12 := Fin 12
abbrev Pm := Perm F12
def sg (s : Pm) : ℝ := ((Perm.sign s : ℤ) : ℝ)
lemma sg_sq (s) : sg s * sg s = 1 := by unfold sg; /-> ⊢ ↑↑(Perm.sign s) * ↑↑(Perm.sign s) = 1 -/ rcases Int.units_eq_one_or (Perm.sign s) with h | h <;> simp [h]
def Ok (s : Pm) := ∀ j, (s j).1/6 = j.1/6
instance : DecidablePred Ok := fun _ => Classical.dec _
@[irreducible] def HH : Finset Pm := open Classical in (Set.toFinite {s | Ok s}).toFinset
lemma mHH {s} : s ∈ HH ↔ Ok s := by unfold HH; /-> ⊢ s ∈ HH._proof_1.toFinset ↔ Ok s -/ simp
section
variable {M : ℕ}
def Mx (A : ℕ → ℕ → ℝ) (a : F12 → Fin M) : Matrix F12 F12 ℝ := .of fun i j => if i.1/6 = j.1/6 then A i (a j) else 0
@[irreducible] def Dt (A : ℕ → ℕ → ℝ) (a : F12 → Fin M) : ℝ := (Mx A a).det
lemma Dt_eq (A) (a : F12 → Fin M) : Dt A a = ∑ s ∈ HH, sg s * ∏ j, A (s j) (a j) := by
  unfold Dt
  --> ⊢ (Mx A a).det = ∑ s ∈ HH, sg s * ∏ j, A ↑(s j) ↑(a j)
  rw [Matrix.det_apply', ← sum_subset (subset_univ HH)]
  --> ⊢ ∑ x ∈ HH, ↑↑(Perm.sign x) * ∏ i, Mx A a (x i) i = ∑ s ∈ HH, sg s * ∏ j, A ↑(s j) ↑(a j)
  · refine sum_congr rfl fun s h => ?_
    --> s : Pm;  h : s ∈ HH  ⊢ ↑↑(Perm.sign s) * ∏ i, Mx A a (s i) i = sg s * ∏ j, A ↑(s j) ↑(a j)
    simp only [Mx, Matrix.of_apply, mHH.1 h _, if_true, sg]
  --> ⊢ ∀ x ∈ univ, x ∉ HH → ↑↑(Perm.sign x) * ∏ i, Mx A a (x i) i = 0
  · intro s _ h
    --> s : Pm;  a✝ : s ∈ univ;  h : s ∉ HH  ⊢ ↑↑(Perm.sign s) * ∏ i, Mx A a (s i) i = 0
    obtain ⟨j, h⟩ := not_forall.1 (mt mHH.2 h)
    --> j : F12;  h : ¬↑(s j) / 6 = ↑j / 6
    exact mul_eq_zero_of_right _ (prod_eq_zero (mem_univ j) (if_neg h))
lemma ok_swap {i j : F12} (h : i.1/6 = j.1/6) : Ok (swap i j) := fun k => by rw [swap_apply_def]; /-> ⊢ ↑(if k = i then j else if k = j then i else k) / 6 = ↑k / 6 -/ split_ifs <;> simp [*]
lemma Dt_swap (A) (a : F12 → Fin M) {i j : F12} (n : i ≠ j) (h : i.1/6 = j.1/6) : Dt A (a ∘ swap i j) = -Dt A a := by
  have : Mx A (a ∘ swap i j) = (Mx A a).submatrix id (swap i j) := by ext p q; /-> p q : F12  ⊢ Mx A (a ∘ ⇑(swap i j)) p q = (Mx A a).submatrix id (⇑(swap i j)) p q -/ simp [Mx, ok_swap h q]
  unfold Dt; rw [this, Matrix.det_permute']; /-> ⊢ ↑↑(Perm.sign (swap i j)) * (Mx A a).det = -(Mx A a).det -/ simp [n]
def Iv (M : ℕ) (R B : ℕ → ℕ → ℝ) (k : ℕ) (T : ℕ → ℕ → ℝ) (d : ℝ) := d ≠ 0 → (∀ a : F12 → Fin M, Dt B a = d * Dt T a) ∧
  ∀ l < k, ∀ i, i/6 = l/6 → ∑ m ∈ range M, R l m * T i m = if l = i then 1 else 0
lemma Iv.step {R B k T d} (h : Iv M R B k T d) (s : ℕ → ℝ) (U : ℕ → ℕ → ℝ) (hk : k < 12) (hs : s = fun i => if i/6 = k/6 then ∑ m ∈ range M, R k m * T i m else 0)
    (hU : U = fun i m => if i/6 = k/6 then (if i = k then T k m / s k else T i m - s i * (T k m / s k)) else T i m) : Iv M R B (k+1) U (d * s k) := by
  intro n
  --> n : d * s k ≠ 0
  --> ⊢ (∀ (a : F12 → Fin M), Dt B a = d * s k * Dt U a) ∧ ∀ l < k + 1, ∀ (i : ℕ), i / 6 = l / 6 → ∑ m ∈ range M, R l m * U i m = if l = i then 1 else 0
  obtain ⟨n, z⟩ := mul_ne_zero_iff.1 n
  --> n : d ≠ 0;  z : s k ≠ 0
  obtain ⟨h1, h2⟩ := h n
  --> h1 : ∀ (a : F12 → Fin M), Dt B a = d * Dt T a
  --> h2 : ∀ l < k, ∀ (i : ℕ), i / 6 = l / 6 → ∑ m ∈ range M, R l m * T i m = if l = i then 1 else 0
  constructor
  --> ⊢ ∀ (a : F12 → Fin M), Dt B a = d * s k * Dt U a
  · intro a
    --> a : F12 → Fin M
    rw [h1, mul_assoc]; refine congrArg _ ?_
    --> ⊢ Dt T a = s k * Dt U a
    unfold Dt
    --> ⊢ (Mx T a).det = s k * (Mx U a).det
    have := Matrix.det_updateRow_smul (Mx U a) ⟨k,hk⟩ (s k) (Mx U a ⟨k,hk⟩)
    --> this : ((Mx U a).updateRow ⟨k, hk⟩ (s k • Mx U a ⟨k, hk⟩)).det = s k * ((Mx U a).updateRow ⟨k, hk⟩ (Mx U a ⟨k, hk⟩)).det
    rw [Matrix.updateRow_eq_self] at this
    --> this : ((Mx U a).updateRow ⟨k, hk⟩ (s k • Mx U a ⟨k, hk⟩)).det = s k * (Mx U a).det
    rw [← this]
    --> ⊢ (Mx T a).det = ((Mx U a).updateRow ⟨k, hk⟩ (s k • Mx U a ⟨k, hk⟩)).det
    refine Matrix.det_eq_of_forall_row_eq_smul_add_const (fun i => if i.1 ≠ k ∧ i.1/6 = k/6 then s i / s k else 0) ⟨k,hk⟩ (by simp) fun i j => ?_
    --> i j : F12
    --> ⊢ Mx T a i j = (Mx U a).updateRow ⟨k, hk⟩ (s k • Mx U a ⟨k, hk⟩) i j + (if ↑i ≠ k ∧ ↑i / 6 = k / 6 then s ↑i / s k else 0) * (Mx U a).updateRow ⟨k, hk⟩ (s k • Mx U a ⟨k, hk⟩) ⟨k, hk⟩ j
    simp only [Matrix.updateRow_apply, Fin.ext_iff, Pi.smul_apply, smul_eq_mul, Mx, Matrix.of_apply, hU, if_true]
    --> ⊢ (if ↑i / 6 = ↑j / 6 then T ↑i ↑(a j) else 0) = (if ↑i = k then s k * if k / 6 = ↑j / 6 then T k ↑(a j) / s k else 0 else if ↑i / 6 = ↑j / 6 then if ↑i / 6 = k / 6 then if ↑i = k then T k ↑(a j) / s k else T ↑i ↑(a j) - s ↑i * (T k ↑(a j) / s k) else T ↑i ↑(a j) else 0) + … * (s k * if k / 6 = ↑j / 6 then T k ↑(a j) / s k else 0)
    clear this h1 h2 h hs hU
    by_cases e : i.1 = k
    --> e : ↑i = k
    · simp [e, mul_div_cancel₀ _ z]
    --> e : ¬↑i = k
    · split_ifs <;> first | omega | (field_simp; ring) | simp
  --> ⊢ ∀ l < k + 1, ∀ (i : ℕ), i / 6 = l / 6 → ∑ m ∈ range M, R l m * U i m = if l = i then 1 else 0
  · intro l hl i e
    --> l : ℕ;  hl : l < k + 1;  i : ℕ;  e : i / 6 = l / 6
    have S i (e : i/6 = k/6) : ∑ m ∈ range M, R k m * T i m = s i := by simp [hs, e]
    simp only [hU]
    --> ⊢ (∑ x ∈ range M, R l x * if i / 6 = k / 6 then if i = k then T k x / s k else T i x - s i * (T k x / s k) else T i x) = if l = i then 1 else 0
    by_cases a : i/6 = k/6
    --> a : i / 6 = k / 6
    · by_cases b : i = k <;> simp only [a, b, if_true, if_false, mul_sub, sum_sub_distrib, mul_left_comm (R _ _), ← mul_sum, ← mul_div_assoc (R _ _), ← sum_div] <;> rcases Nat.lt_succ_iff_lt_or_eq.1 hl with c | rfl
      --> b : i = k;  c : l < k  ⊢ (∑ i ∈ range M, R l i * T k i) / s k = if l = k then 1 else 0
      · simp [h2 l c k (by omega), c.ne]
      --> h : Iv M R B l T d;  hk : l < 12
      --> hs : s = fun i => if i / 6 = l / 6 then ∑ m ∈ range M, R l m * T i m else 0
      --> hU : U = fun i m => if i / 6 = l / 6 then if i = l then T l m / s l else T i m - s i * (T l m / s l) else T i m
      --> n : d * s l ≠ 0;  z : s l ≠ 0
      --> h2 : ∀ l_1 < l, ∀ (i : ℕ), i / 6 = l_1 / 6 → ∑ m ∈ range M, R l_1 m * T i m = if l_1 = i then 1 else 0
      --> hl : l < l + 1;  S : ∀ (i : ℕ), i / 6 = l / 6 → ∑ m ∈ range M, R l m * T i m = s i;  a : i / 6 = l / 6
      --> b : i = l  ⊢ (∑ i ∈ range M, R l i * T l i) / s l = if l = l then 1 else 0
      · simp [S, z]
      --> b : ¬i = k;  c : l < k
      --> ⊢ ∑ x ∈ range M, R l x * T i x - s i * ((∑ i ∈ range M, R l i * T k i) / s k) = if l = i then 1 else 0
      · simp [h2 l c k (by omega), c.ne, h2 l c i e]
      --> h : Iv M R B l T d;  hk : l < 12
      --> hs : s = fun i => if i / 6 = l / 6 then ∑ m ∈ range M, R l m * T i m else 0
      --> hU : U = fun i m => if i / 6 = l / 6 then if i = l then T l m / s l else T i m - s i * (T l m / s l) else T i m
      --> n : d * s l ≠ 0;  z : s l ≠ 0
      --> h2 : ∀ l_1 < l, ∀ (i : ℕ), i / 6 = l_1 / 6 → ∑ m ∈ range M, R l_1 m * T i m = if l_1 = i then 1 else 0
      --> hl : l < l + 1;  S : ∀ (i : ℕ), i / 6 = l / 6 → ∑ m ∈ range M, R l m * T i m = s i;  a : i / 6 = l / 6
      --> b : ¬i = l
      --> ⊢ ∑ x ∈ range M, R l x * T i x - s i * ((∑ i ∈ range M, R l i * T l i) / s l) = if l = i then 1 else 0
      · simp [S, S i a, z, Ne.symm b]
    --> a : ¬i / 6 = k / 6
    · simp only [a, if_false]; /-> ⊢ ∑ x ∈ range M, R l x * T i x = if l = i then 1 else 0 -/ exact h2 l (by omega) i e
lemma two_sum {X I : Type} [Fintype X] [DecidableEq X] [Fintype I] [DecidableEq I] (u : I → X → ℝ) (w : X → X → ℝ) {p q : I} (h : q ≠ p) :
    ∑ a : I → X, (∏ j, u j (a j)) * w (a p) (a q) = (∏ j ∈ (univ.erase p).erase q, ∑ x, u j x) * ∑ x, ∑ y, u p x * u q y * w x y := by
  have e (x y : X) := Fintype.prod_sum (fun j z => u j z * (if j = p then (if z = x then 1 else 0) else 1) * (if j = q then (if z = y then 1 else 0) else 1))
  --> e : ∀ (x y : X), (∏ i, ∑ j, (u i j * if i = p then if j = x then 1 else 0 else 1) * if i = q then if j = y then 1 else 0 else 1) = ∑ x_1, ∏ i, (u i (x_1 i) * if i = p then if x_1 i = x then 1 else 0 else 1) * if i = q then if x_1 i = y then 1 else 0 else 1
  trans ∑ x, ∑ y, ∑ a : I → X, (∏ j, u j (a j)) * (if a p = x then 1 else 0) * (if a q = y then 1 else 0) * w x y
  --> ⊢ … = ∑ x, ∑ y, ∑ a, (((∏ j, u j (a j)) * if a p = x then 1 else 0) * if a q = y then 1 else 0) * w x y
  · simp only [sum_comm (γ := X) (α := I → X)]; /-> ⊢ … = ∑ y, ∑ x, ∑ x_1, (((∏ j, u j (y j)) * if y p = x then 1 else 0) * if y q = x_1 then 1 else 0) * w x x_1 -/ simp
  --> ⊢ ∑ x, ∑ y, ∑ a, (((∏ j, u j (a j)) * if a p = x then 1 else 0) * if a q = y then 1 else 0) * w x y = …
  simp only [mul_sum]
  --> ⊢ … = ∑ x, ∑ i, … * (u p x * u q i * w x i)
  refine sum_congr rfl fun x _ => sum_congr rfl fun y _ => ?_
  --> x : X;  x✝¹ : x ∈ univ;  y : X;  x✝ : y ∈ univ  ⊢ … = … * (u p x * u q y * w x y)
  specialize e x y
  --> e : (∏ i, ∑ j, (u i j * if i = p then if j = x then 1 else 0 else 1) * if i = q then if j = y then 1 else 0 else 1) = ∑ x_1, ∏ i, (u i (x_1 i) * if i = p then if x_1 i = x then 1 else 0 else 1) * if i = q then if x_1 i = y then 1 else 0 else 1
  simp only [prod_mul_distrib, prod_ite_eq', mem_univ, if_true] at e
  --> e : … = ∑ x_1, ((∏ x, u x (x_1 x)) * if x_1 p = x then 1 else 0) * if x_1 q = y then 1 else 0
  rw [← sum_mul, ← e, ← mul_prod_erase _ _ (mem_univ p), ← mul_prod_erase _ _ (mem_erase.2 ⟨h, mem_univ q⟩), prod_congr rfl (g := fun j => ∑ x, u j x) (fun j a => by simp at a; /-> j : I;  a : ¬j = q ∧ ¬j = p  ⊢ (∑ j_1, (u j j_1 * if j = p then if j_1 = x then 1 else 0 else 1) * if j = q then if j_1 = y then 1 else 0 else 1) = ∑ x, u j x -/ simp [a])]
  --> ⊢ (∑ j, (u p j * if p = p then if j = x then 1 else 0 else 1) * if p = q then if j = y then 1 else 0 else 1) * ((∑ j, (u q j * if q = p then if j = x then 1 else 0 else 1) * if q = q then if j = y then 1 else 0 else 1) * ∏ j ∈ (univ.erase p).erase q, ∑ x, u j x) * w x y = …
  simp [h, h.symm]; /-> ⊢ u p x * (u q y * …) * w x y = … -/ ring
variable (S : Fin M → Fin M → ℝ) (w : Fin M → Fin M → Fin M → Fin M → ℝ)
def Kf (a b : F12 → Fin M) := (∏ i, S (a i) (b i)) * ∑ p, ∑ q ∈ univ.erase p, w (a p) (b p) (a q) (b q)
def QQ (c d : (F12 → Fin M) → ℝ) := ∑ a, ∑ b, c a * d b * Kf S w a b
lemma QQ_l {I : Type} (s : Finset I) (k : I → ℝ) (c : I → (F12 → Fin M) → ℝ) (d) : QQ S w (fun a => ∑ i ∈ s, k i * c i a) d = ∑ i ∈ s, k i * QQ S w (c i) d := by
  simp only [QQ, sum_mul, mul_sum, mul_assoc, sum_comm (t := s)]
lemma QQ_r {I : Type} (s : Finset I) (k : I → ℝ) (c : I → (F12 → Fin M) → ℝ) (d) : QQ S w d (fun a => ∑ i ∈ s, k i * c i a) = ∑ i ∈ s, k i * QQ S w d (c i) := by
  simp only [QQ, sum_mul, mul_sum, mul_assoc, sum_comm (t := s), mul_left_comm (d _)]
lemma QQ_s (k : ℝ) (c d) : QQ S w d (fun a => k * c a) = k * QQ S w d c := by
  simp only [QQ, mul_sum, mul_assoc, mul_left_comm (d _)]
def V2 (A B C D : ℕ → ℝ) := ∑ x : Fin M × Fin M, ∑ y : Fin M × Fin M, (A x.1 * B x.2 * S x.1 x.2) * (C y.1 * D y.2 * S y.1 y.2) * w x.1 x.2 y.1 y.2
lemma od_perm (s : Pm) (F : F12 → F12 → ℝ) : ∑ p, ∑ q ∈ univ.erase p, F (s p) (s q) = ∑ p, ∑ q ∈ univ.erase p, F p q :=
  Fintype.sum_equiv s _ _ fun p => sum_equiv s (by simp) (by simp)
lemma lowdin (A B : ℕ → ℕ → ℝ) (h : ∀ i j : F12, j.1/6 = i.1/6 → ∑ x : Fin M × Fin M, A i x.1 * B j x.2 * S x.1 x.2 = if i = j then 1 else 0) :
    QQ S w (Dt A) (Dt B) = HH.card * ∑ p : F12, ∑ q ∈ univ.erase p, (V2 S w (A p) (B p) (A q) (B q) - if p.1/6 = q.1/6 then V2 S w (A p) (B q) (A q) (B p) else 0) := by
  rw [funext (Dt_eq A), funext (Dt_eq B), QQ_l, ← nsmul_eq_mul, ← sum_const]
  --> ⊢ (∑ i ∈ HH, sg i * QQ S w (fun x => ∏ j, A ↑(i j) ↑(x j)) fun x => ∑ s ∈ HH, sg s * ∏ j, B ↑(s j) ↑(x j)) = ∑ _x ∈ HH, …
  refine sum_congr rfl fun s hs => ?_
  --> s : Pm;  hs : s ∈ HH  ⊢ (sg s * QQ S w (fun x => ∏ j, A ↑(s j) ↑(x j)) …) = …
  have os := mHH.1 hs
  --> os : Ok s
  have e (t : Pm) : QQ S w (fun a => ∏ j, A (s j) (a j)) (fun a => ∏ j, B (t j) (a j)) = ∑ p, ∑ q ∈ univ.erase p, (∏ j ∈ (univ.erase p).erase q, ∑ x : Fin M × Fin M, A (s j) x.1 * B (t j) x.2 * S x.1 x.2) * V2 S w (A (s p)) (B (t p)) (A (s q)) (B (t q)) := by
    rw [QQ, ← Fintype.sum_prod_type', ← (arrowProdEquivProdArrow F12 (fun _ => Fin M) (fun _ => Fin M)).sum_comp]
    --> ⊢ ∑ i, ((∏ j, A ↑(s j) ↑(((arrowProdEquivProdArrow F12 (fun x => Fin M) fun x => Fin M) i).1 j)) * ∏ j, B ↑(t j) ↑(((arrowProdEquivProdArrow F12 (fun x => Fin M) fun x => Fin M) i).2 j)) * Kf S w ((arrowProdEquivProdArrow F12 (fun x => Fin M) fun x => Fin M) i).1 ((arrowProdEquivProdArrow F12 (fun x => Fin M) fun x => Fin M) i).2 = …
    simp only [Kf, ← mul_assoc, ← prod_mul_distrib]; simp only [mul_sum]
    rw [sum_comm]; refine sum_congr rfl fun p _ => ?_
    --> p : F12;  x✝ : p ∈ univ
    --> ⊢ ∑ x, ∑ i ∈ univ.erase p, (∏ x_1, A ↑(s x_1) ↑((… x).1 x_1) * B ↑(t x_1) ↑((… x).2 x_1) * S ((… x).1 x_1) ((… x).2 x_1)) * w (((arrowProdEquivProdArrow F12 (fun x => Fin M) fun x => Fin M) x).1 p) (((arrowProdEquivProdArrow F12 (fun x => Fin M) fun x => Fin M) x).2 p) (((arrowProdEquivProdArrow F12 (fun x => Fin M) fun x => Fin M) x).1 i) (((arrowProdEquivProdArrow F12 (fun x => Fin M) fun x => Fin M) x).2 i) = …
    rw [sum_comm]; refine sum_congr rfl fun q n => ?_
    --> q : F12;  n : q ∈ univ.erase p  ⊢ ∑ x, … * w … … (… q) (… q) = …
    exact two_sum (fun j (x : Fin M × Fin M) => A (s j) x.1 * B (t j) x.2 * S x.1 x.2) (fun x y => w x.1 x.2 y.1 y.2) (ne_of_mem_erase n)
  rw [QQ_r, ← od_perm s]
  --> ⊢ (sg s * ∑ i ∈ HH, sg i * QQ S w (fun x => ∏ j, A ↑(s j) ↑(x j)) fun x => ∏ j, B ↑(i j) ↑(x j)) = ∑ p, ∑ q ∈ univ.erase p, (V2 S w (A ↑(s p)) (B ↑(s p)) (A ↑(s q)) (B ↑(s q)) - if ↑(s p) / 6 = ↑(s q) / 6 then V2 S w (A ↑(s p)) (B ↑(s q)) (A ↑(s q)) (B ↑(s p)) else 0)
  simp only [e, mul_sum, sum_comm (s := HH)]
  --> ⊢ ∑ x, ∑ x_1 ∈ univ.erase x, ∑ i ∈ HH, sg s * (sg i * ((∏ j ∈ (univ.erase x).erase x_1, ∑ x, A ↑(s j) ↑x.1 * B ↑(i j) ↑x.2 * S x.1 x.2) * V2 S w (A ↑(s x)) (B ↑(i x)) (A ↑(s x_1)) (B ↑(i x_1)))) = …
  refine sum_congr rfl fun p _ => sum_congr rfl fun q n => ?_
  --> p : F12;  x✝ : p ∈ univ;  q : F12;  n : q ∈ univ.erase p
  --> ⊢ ∑ i ∈ HH, sg s * (sg i * ((∏ j ∈ (univ.erase p).erase q, …) * V2 S w (A ↑(s p)) (B ↑(i p)) (A ↑(s q)) (B ↑(i q)))) = … - …
  replace n := ne_of_mem_erase n
  --> n : q ≠ p
  have ne : s ≠ s * swap p q := by simp [n.symm]
  have ss : sg (s * swap p q) = -sg s := by simp [sg, n.symm]
  have mm : s * swap p q ∈ HH ↔ p.1/6 = q.1/6 := mHH.trans ⟨fun h => by simpa [os q] using (h p).symm, fun h j => (os _).trans (ok_swap h j)⟩
  trans ∑ t ∈ HH, ((if t = s then V2 S w (A (s p)) (B (s p)) (A (s q)) (B (s q)) else 0) - if t = s * swap p q then V2 S w (A (s p)) (B (s q)) (A (s q)) (B (s p)) else 0)
  swap
  --> ⊢ ∑ t ∈ HH, ((if t = s then … else 0) - if t = s * swap p q then … else 0) = V2 S w (A ↑(s p)) (B ↑(s p)) (A ↑(s q)) (B ↑(s q)) - if ↑(s p) / 6 = ↑(s q) / 6 then V2 S w (A ↑(s p)) (B ↑(s q)) (A ↑(s q)) (B ↑(s p)) else 0
  · simp only [sum_sub_distrib, sum_ite_eq', hs, mm, os _, if_true]
  --> ⊢ … = ∑ t ∈ HH, ((if t = s then … else 0) - if t = s * swap p q then … else 0)
  refine sum_congr rfl fun t ht => ?_
  --> t : Pm;  ht : t ∈ HH
  --> ⊢ sg s * (sg t * ((∏ j ∈ (univ.erase p).erase q, ∑ x, A ↑(s j) ↑x.1 * B ↑(t j) ↑x.2 * S x.1 x.2) * V2 S w (A ↑(s p)) (B ↑(t p)) (A ↑(s q)) (B ↑(t q)))) = … - …
  simp only [fun j => h (s j) (t j) ((mHH.1 ht j).trans (os j).symm)]
  --> ⊢ sg s * (sg t * ((∏ x ∈ (univ.erase p).erase q, if s x = t x then 1 else 0) * …)) = …
  by_cases a : t = s
  --> a : t = s
  · rw [a, if_neg ne]; /-> ⊢ sg s * (sg s * ((∏ x ∈ (univ.erase p).erase q, if s x = s x then 1 else 0) * …)) = (if s = s then V2 S w (A ↑(s p)) (B ↑(s p)) (A ↑(s q)) (B ↑(s q)) else 0) - 0 -/ simp [← mul_assoc, sg_sq]
  --> a : ¬t = s
  by_cases b : t = s * swap p q
  --> b : t = s * swap p q
  · rw [if_neg a, if_pos b, b, ss, prod_eq_one fun j a => by simp at a; simp [swap_apply_def, a]]; /-> ⊢ sg s * (-sg s * (1 * V2 S w (A ↑(s p)) (B ↑((s * swap p q) p)) (A ↑(s q)) (B ↑((s * swap p q) q)))) = 0 - … -/ simp [← mul_assoc, sg_sq]
  --> b : ¬t = s * swap p q
  rw [if_neg a, if_neg b, prod_boole, if_neg]; /-> ⊢ sg s * (sg t * (0 * V2 S w (A ↑(s p)) (B ↑(t p)) (A ↑(s q)) (B ↑(t q)))) = 0 - 0 -/ · simp
  --> ⊢ ¬∀ i ∈ (univ.erase p).erase q, s i = t i
  intro c
  --> c : ∀ i ∈ (univ.erase p).erase q, s i = t i  ⊢ False
  have c' (j) (x : j ≠ p) (y : j ≠ q) : t j = s j := (c j (by simp [x,y])).symm
  have d j (x : j = p ∨ j = q) : t j = s p ∨ t j = s q := by
    obtain ⟨k, hk⟩ := s.surjective (t j)
    --> k : F12;  hk : s k = t j
    have := c' k; have := @Equiv.injective _ _ t k j
    --> this✝ : k ≠ p → k ≠ q → t k = s k;  this : t k = t j → k = j
    clear * - hk this c' x; grind
  have i := t.injective.ne n
  --> i : t q ≠ t p
  have dp := d p (.inl rfl); have dq := d q (.inr rfl)
  --> dp : t p = s p ∨ t p = s q;  dq : t q = s p ∨ t q = s q
  by_cases z : t p = s p
  --> z : t p = s p
  · refine a (Equiv.ext fun j => ?_); clear * - c' z dq i; /-> j : F12  ⊢ t j = s j -/ grind
  --> z : ¬t p = s p
  · refine b (Equiv.ext fun j => ?_); rw [Perm.mul_apply, swap_apply_def]; clear * - c' z dp dq i; /-> j : F12  ⊢ t j = s (if j = p then q else if j = q then p else j) -/ grind
end
namespace Numerics
def Pt (a : ℕ) : Space := WithLp.toLp 2 fun k => pt a k
def S0 (a b : Fin M) := ovl a b
def w0 (a b c d : Fin M) := ww al EU (Pt a) (Pt b) (Pt c) (Pt d)
lemma d2_eq (a b) : ‖Pt a-Pt b‖^2 = d2 a b := by simp [nsq, d2, ip, Pt, sum_range_succ]; /-> ⊢ (pt a 0 - pt b 0) ^ 2 + (pt a 1 - pt b 1) ^ 2 + (pt a 2 - pt b 2) ^ 2 = pt a 0 * pt a 0 + pt a 1 * pt a 1 + pt a 2 * pt a 2 + (pt b 0 * pt b 0 + pt b 1 * pt b 1 + pt b 2 * pt b 2) - 2 * (pt a 0 * pt b 0 + pt a 1 * pt b 1 + pt a 2 * pt b 2) -/ ring
lemma ho_eq (a b) : ho al EU (Pt a) (Pt b) = hone a b := by
  have : ‖md (Pt a) (Pt b)‖^2 = d2 a b/4+ip a b := by simp [nsq, d2, ip, Pt, md, sum_range_succ]; /-> ⊢ (2⁻¹ * pt a 0 + 2⁻¹ * pt b 0) ^ 2 + (2⁻¹ * pt a 1 + 2⁻¹ * pt b 1) ^ 2 + (2⁻¹ * pt a 2 + 2⁻¹ * pt b 2) ^ 2 = (pt a 0 * pt a 0 + pt a 1 * pt a 1 + pt a 2 * pt a 2 + (pt b 0 * pt b 0 + pt b 1 * pt b 1 + pt b 2 * pt b 2) - 2 * (pt a 0 * pt b 0 + pt a 1 * pt b 1 + pt a 2 * pt b 2)) / 4 + (pt a 0 * pt b 0 + pt a 1 * pt b 1 + pt a 2 * pt b 2) -/ ring
  rw [ho, d2_eq, this, hone]
lemma md_eq (a b c d) : ‖md (Pt a) (Pt b)-md (Pt c) (Pt d)‖^2 = (d2 a c+d2 a d+d2 b c+d2 b d-d2 a b-d2 c d)/4 := by simp [nsq, d2, ip, Pt, md, sum_range_succ]; ring
def fl (g : ℕ) : Pm := Equiv.addRight (Fin.ofNat 12 (6*gf g))
lemma fl_v (g i) : (fl g i).1 = (i+6*gf g)%12 := by simp [fl, Fin.val_add]
def Bo (J g i m : ℕ) := orb J ((i+6*gf g)%12) (gp g m)
set_option maxHeartbeats 100000 in
lemma elem_eq (I J g) : ∃ T d, Iv M (AS I) (Bo J g) 12 T d ∧ ∀ z, elem z I J g = if z = 0 then d else d * ∑ i ∈ range 12, ∑ j ∈ range i, ∑ b ∈ range M, T i b * ∑ d ∈ range M, T j d * WW I i b j d := by
  delta elem
  extract_lets t0 s0 t1 s1 t2 s2 t3 s3 t4 s4 t5 s5 t6 s6 t7 s7 t8 s8 t9 s9 t10 s10 t11 s11 t12 piv
  --> t0 : ℕ → ℕ → ℝ;  s0 : ℕ → ℝ;  t1 : ℕ → ℕ → ℝ;  s1 : ℕ → ℝ;  t2 : ℕ → ℕ → ℝ;  s2 : ℕ → ℝ
  --> t3 : ℕ → ℕ → ℝ;  s3 : ℕ → ℝ;  t4 : ℕ → ℕ → ℝ;  s4 : ℕ → ℝ;  t5 : ℕ → ℕ → ℝ;  s5 : ℕ → ℝ
  --> t6 : ℕ → ℕ → ℝ;  s6 : ℕ → ℝ;  t7 : ℕ → ℕ → ℝ;  s7 : ℕ → ℝ;  t8 : ℕ → ℕ → ℝ;  s8 : ℕ → ℝ
  --> t9 : ℕ → ℕ → ℝ;  s9 : ℕ → ℝ;  t10 : ℕ → ℕ → ℝ;  s10 : ℕ → ℝ;  t11 : ℕ → ℕ → ℝ;  s11 : ℕ → ℝ
  --> t12 : ℕ → ℕ → ℝ;  piv : ℝ
  --> ⊢ ∃ T d, Iv M (AS I) (Bo J g) 12 T d ∧ ∀ (z : ℕ), (if z = 0 then piv else piv * ∑ i ∈ range 12, ∑ j ∈ range i, ∑ b ∈ range M, t12 i b * ∑ d ∈ range M, t12 j d * WW I i b j d) = …
  refine ⟨t12, piv, ?_, fun _ => rfl⟩
  --> ⊢ Iv M (AS I) (Bo J g) 12 t12 piv
  refine Iv.step (k := 11) (T := t11) ?_ s11 t12 (Nat.le_of_ble_eq_true rfl) (by unfold s11; with_reducible rfl) (by unfold t12; /-> ⊢ (fun i m => if i / 6 = 11 / 6 then if i = 11 then t11 11 m / s11 11 else t11 i m - s11 i * (t11 11 m / s11 11) else t11 i m) = fun i m => if i / 6 = 11 / 6 then if i = 11 then t11 11 m / s11 11 else t11 i m - s11 i * (t11 11 m / s11 11) else t11 i m -/ with_reducible rfl)
  --> ⊢ Iv M (AS I) (Bo J g) 11 t11 (1 * s0 0 * s1 1 * s2 2 * s3 3 * s4 4 * s5 5 * s6 6 * s7 7 * s8 8 * s9 9 * s10 10)
  refine Iv.step (k := 10) (T := t10) ?_ s10 t11 (Nat.le_of_ble_eq_true rfl) (by unfold s10; with_reducible rfl) (by unfold t11; /-> ⊢ (fun i m => if i / 6 = 10 / 6 then if i = 10 then t10 10 m / s10 10 else t10 i m - s10 i * (t10 10 m / s10 10) else t10 i m) = fun i m => if i / 6 = 10 / 6 then if i = 10 then t10 10 m / s10 10 else t10 i m - s10 i * (t10 10 m / s10 10) else t10 i m -/ with_reducible rfl)
  --> ⊢ Iv M (AS I) (Bo J g) 10 t10 (1 * s0 0 * s1 1 * s2 2 * s3 3 * s4 4 * s5 5 * s6 6 * s7 7 * s8 8 * s9 9)
  refine Iv.step (k := 9) (T := t9) ?_ s9 t10 (Nat.le_of_ble_eq_true rfl) (by unfold s9; with_reducible rfl) (by unfold t10; /-> ⊢ (fun i m => if i / 6 = 9 / 6 then if i = 9 then t9 9 m / s9 9 else t9 i m - s9 i * (t9 9 m / s9 9) else t9 i m) = fun i m => if i / 6 = 9 / 6 then if i = 9 then t9 9 m / s9 9 else t9 i m - s9 i * (t9 9 m / s9 9) else t9 i m -/ with_reducible rfl)
  --> ⊢ Iv M (AS I) (Bo J g) 9 t9 (1 * s0 0 * s1 1 * s2 2 * s3 3 * s4 4 * s5 5 * s6 6 * s7 7 * s8 8)
  refine Iv.step (k := 8) (T := t8) ?_ s8 t9 (Nat.le_of_ble_eq_true rfl) (by unfold s8; with_reducible rfl) (by unfold t9; /-> ⊢ (fun i m => if i / 6 = 8 / 6 then if i = 8 then t8 8 m / s8 8 else t8 i m - s8 i * (t8 8 m / s8 8) else t8 i m) = fun i m => if i / 6 = 8 / 6 then if i = 8 then t8 8 m / s8 8 else t8 i m - s8 i * (t8 8 m / s8 8) else t8 i m -/ with_reducible rfl)
  --> ⊢ Iv M (AS I) (Bo J g) 8 t8 (1 * s0 0 * s1 1 * s2 2 * s3 3 * s4 4 * s5 5 * s6 6 * s7 7)
  refine Iv.step (k := 7) (T := t7) ?_ s7 t8 (Nat.le_of_ble_eq_true rfl) (by unfold s7; with_reducible rfl) (by unfold t8; /-> ⊢ (fun i m => if i / 6 = 7 / 6 then if i = 7 then t7 7 m / s7 7 else t7 i m - s7 i * (t7 7 m / s7 7) else t7 i m) = fun i m => if i / 6 = 7 / 6 then if i = 7 then t7 7 m / s7 7 else t7 i m - s7 i * (t7 7 m / s7 7) else t7 i m -/ with_reducible rfl)
  --> ⊢ Iv M (AS I) (Bo J g) 7 t7 (1 * s0 0 * s1 1 * s2 2 * s3 3 * s4 4 * s5 5 * s6 6)
  refine Iv.step (k := 6) (T := t6) ?_ s6 t7 (Nat.le_of_ble_eq_true rfl) (by unfold s6; with_reducible rfl) (by unfold t7; /-> ⊢ (fun i m => if i / 6 = 6 / 6 then if i = 6 then t6 6 m / s6 6 else t6 i m - s6 i * (t6 6 m / s6 6) else t6 i m) = fun i m => if i / 6 = 6 / 6 then if i = 6 then t6 6 m / s6 6 else t6 i m - s6 i * (t6 6 m / s6 6) else t6 i m -/ with_reducible rfl)
  --> ⊢ Iv M (AS I) (Bo J g) 6 t6 (1 * s0 0 * s1 1 * s2 2 * s3 3 * s4 4 * s5 5)
  refine Iv.step (k := 5) (T := t5) ?_ s5 t6 (Nat.le_of_ble_eq_true rfl) (by unfold s5; with_reducible rfl) (by unfold t6; /-> ⊢ (fun i m => if i / 6 = 5 / 6 then if i = 5 then t5 5 m / s5 5 else t5 i m - s5 i * (t5 5 m / s5 5) else t5 i m) = fun i m => if i / 6 = 5 / 6 then if i = 5 then t5 5 m / s5 5 else t5 i m - s5 i * (t5 5 m / s5 5) else t5 i m -/ with_reducible rfl)
  --> ⊢ Iv M (AS I) (Bo J g) 5 t5 (1 * s0 0 * s1 1 * s2 2 * s3 3 * s4 4)
  refine Iv.step (k := 4) (T := t4) ?_ s4 t5 (Nat.le_of_ble_eq_true rfl) (by unfold s4; with_reducible rfl) (by unfold t5; /-> ⊢ (fun i m => if i / 6 = 4 / 6 then if i = 4 then t4 4 m / s4 4 else t4 i m - s4 i * (t4 4 m / s4 4) else t4 i m) = fun i m => if i / 6 = 4 / 6 then if i = 4 then t4 4 m / s4 4 else t4 i m - s4 i * (t4 4 m / s4 4) else t4 i m -/ with_reducible rfl)
  --> ⊢ Iv M (AS I) (Bo J g) 4 t4 (1 * s0 0 * s1 1 * s2 2 * s3 3)
  refine Iv.step (k := 3) (T := t3) ?_ s3 t4 (Nat.le_of_ble_eq_true rfl) (by unfold s3; with_reducible rfl) (by unfold t4; /-> ⊢ (fun i m => if i / 6 = 3 / 6 then if i = 3 then t3 3 m / s3 3 else t3 i m - s3 i * (t3 3 m / s3 3) else t3 i m) = fun i m => if i / 6 = 3 / 6 then if i = 3 then t3 3 m / s3 3 else t3 i m - s3 i * (t3 3 m / s3 3) else t3 i m -/ with_reducible rfl)
  --> ⊢ Iv M (AS I) (Bo J g) 3 t3 (1 * s0 0 * s1 1 * s2 2)
  refine Iv.step (k := 2) (T := t2) ?_ s2 t3 (Nat.le_of_ble_eq_true rfl) (by unfold s2; with_reducible rfl) (by unfold t3; /-> ⊢ (fun i m => if i / 6 = 2 / 6 then if i = 2 then t2 2 m / s2 2 else t2 i m - s2 i * (t2 2 m / s2 2) else t2 i m) = fun i m => if i / 6 = 2 / 6 then if i = 2 then t2 2 m / s2 2 else t2 i m - s2 i * (t2 2 m / s2 2) else t2 i m -/ with_reducible rfl)
  --> ⊢ Iv M (AS I) (Bo J g) 2 t2 (1 * s0 0 * s1 1)
  refine Iv.step (k := 1) (T := t1) ?_ s1 t2 (Nat.le_of_ble_eq_true rfl) (by unfold s1; with_reducible rfl) (by unfold t2; /-> ⊢ (fun i m => if i / 6 = 1 / 6 then if i = 1 then t1 1 m / s1 1 else t1 i m - s1 i * (t1 1 m / s1 1) else t1 i m) = fun i m => if i / 6 = 1 / 6 then if i = 1 then t1 1 m / s1 1 else t1 i m - s1 i * (t1 1 m / s1 1) else t1 i m -/ with_reducible rfl)
  --> ⊢ Iv M (AS I) (Bo J g) 1 t1 (1 * s0 0)
  refine Iv.step (k := 0) (T := t0) ?_ s0 t1 (Nat.le_of_ble_eq_true rfl) (by unfold s0; with_reducible rfl) (by unfold t1; /-> ⊢ (fun i m => if i / 6 = 0 / 6 then if i = 0 then t0 0 m / s0 0 else t0 i m - s0 i * (t0 0 m / s0 0) else t0 i m) = fun i m => if i / 6 = 0 / 6 then if i = 0 then t0 0 m / s0 0 else t0 i m - s0 i * (t0 0 m / s0 0) else t0 i m -/ with_reducible rfl)
  --> ⊢ Iv M (AS I) (Bo J g) 0 t0 1
  exact fun _ => ⟨fun a => (one_mul _).symm, fun _ h => absurd h (Nat.not_lt_zero _)⟩
lemma iio {n} (i : Fin n) (f : ℕ → ℝ) : ∑ j ∈ Iio i, f j = ∑ j ∈ range i, f j := by
  rw [← Nat.Iio_eq_range, ← Fin.map_valEmbedding_Iio, sum_map]; /-> ⊢ ∑ j < i, f ↑j = ∑ x < i, f (Fin.valEmbedding x) -/ rfl
lemma elem_ok (hm : ∀ a < M, ∀ b < M, ∀ k < 3, 2*hp (mid a b) k = pt a k+pt b k) {I J g} (n : elem 0 I J g ≠ 0) :
    QQ S0 w0 (Dt (orb I)) (Dt (Bo J g)) = HH.card * 2 * elem 1 I J g := by
  obtain ⟨T, d, h, e⟩ := elem_eq I J g
  --> T : ℕ → ℕ → ℝ;  d : ℝ;  h : Iv M (AS I) (Bo J g) 12 T d
  --> e : ∀ (z : ℕ), elem z I J g = if z = 0 then d else d * ∑ i ∈ range 12, ∑ j ∈ range i, ∑ b ∈ range M, T i b * ∑ d ∈ range M, T j d * WW I i b j d
  rw [e, if_pos rfl] at n
  --> n : d ≠ 0
  obtain ⟨h1, h2⟩ := h n
  --> h1 : ∀ (a : F12 → Fin M), Dt (Bo J g) a = d * Dt T a
  --> h2 : ∀ l < 12, ∀ (i : ℕ), i / 6 = l / 6 → ∑ m ∈ range M, AS I l m * T i m = if l = i then 1 else 0
  have sy A B C D : V2 S0 w0 A B C D = V2 S0 w0 C D A B := by
    rw [V2, sum_comm]; refine sum_congr rfl fun _ _ => sum_congr rfl fun _ _ => ?_
    --> x✝³ : Fin M × Fin M;  x✝² : x✝³ ∈ univ;  x✝¹ : Fin M × Fin M;  x✝ : x✝¹ ∈ univ
    --> ⊢ A ↑x✝¹.1 * B ↑x✝¹.2 * S0 x✝¹.1 x✝¹.2 * (C ↑x✝³.1 * D ↑x✝³.2 * S0 x✝³.1 x✝³.2) * w0 x✝¹.1 x✝¹.2 x✝³.1 x✝³.2 = C ↑x✝³.1 * D ↑x✝³.2 * S0 x✝³.1 x✝³.2 * (A ↑x✝¹.1 * B ↑x✝¹.2 * S0 x✝¹.1 x✝¹.2) * w0 x✝³.1 x✝³.2 x✝¹.1 x✝¹.2
    simp only [w0, ww]; rw [norm_sub_rev]; /-> ⊢ … * (vc al (‖md (Pt ↑x✝³.1) (Pt ↑x✝³.2) - md (Pt ↑x✝¹.1) (Pt ↑x✝¹.2)‖ ^ 2) + ho al EU (Pt ↑x✝¹.1) (Pt ↑x✝¹.2) + ho al EU (Pt ↑x✝³.1) (Pt ↑x✝³.2)) = … * (vc al (‖md (Pt ↑x✝³.1) (Pt ↑x✝³.2) - md (Pt ↑x✝¹.1) (Pt ↑x✝¹.2)‖ ^ 2) + ho al EU (Pt ↑x✝³.1) (Pt ↑x✝³.2) + ho al EU (Pt ↑x✝¹.1) (Pt ↑x✝¹.2)) -/ ring
  have we (a b c d : Fin M) : w0 a b c d = vv (mid a b) (mid c d) + hone a b + hone c d := by
    have (a b : Fin M) (k : Fin 3) : hp (mid a b) k = md (Pt a) (Pt b) k := by simp [md, Pt]; /-> ⊢ hp (mid ↑a ↑b) ↑k = 2⁻¹ * pt ↑a ↑k + 2⁻¹ * pt ↑b ↑k -/ linarith [hm a a.2 b b.2 k k.2]
    simp only [w0, ww, ho_eq, vv, vc, sum_range, this, nsq, Fin.sum_univ_three, PiLp.sub_apply]
    try (rw [this a b 0, this a b 1, this a b 2, this c d 0, this c d 1, this c d 2])
  have ve i j B D : V2 S0 w0 (orb I i) B (orb I j) D = ∑ b ∈ range M, ∑ d ∈ range M, B b * (D d * W0 I i b j d) := by
    simp only [V2, Fintype.sum_prod_type_right, sum_range, W0, AS, AH, AV, sum_mul_sum]
    --> ⊢ ∑ x, ∑ x_1, ∑ x_2, ∑ x_3, orb I i ↑x_1 * B ↑x * S0 x_1 x * (orb I j ↑x_3 * D ↑x_2 * S0 x_3 x_2) * w0 x_1 x x_3 x_2 = ∑ i_1, ∑ i_2, B ↑i_1 * (D ↑i_2 * (∑ i_3, OS I i ↑i_1 ↑i_3 * ∑ i, OS I j ↑i_2 ↑i * vv (mid ↑i_3 ↑i_1) (mid ↑i ↑i_2) + ∑ i_3, ∑ j_1, OS I i ↑i_1 ↑i_3 * hone ↑i_3 ↑i_1 * OS I j ↑i_2 ↑j_1 + ∑ i_3, ∑ j_1, OS I i ↑i_1 ↑i_3 * (OS I j ↑i_2 ↑j_1 * hone ↑j_1 ↑i_2)))
    simp only [mul_sum, ← sum_add_distrib]
    --> ⊢ … = ∑ x, ∑ x_1, ∑ x_2, ∑ i_1, B ↑x * (D ↑x_1 * (OS I i ↑x ↑x_2 * (OS I j ↑x_1 ↑i_1 * vv (mid ↑x_2 ↑x) (mid ↑i_1 ↑x_1)) + OS I i ↑x ↑x_2 * hone ↑x_2 ↑x * OS I j ↑x_1 ↑i_1 + OS I i ↑x ↑x_2 * (OS I j ↑x_1 ↑i_1 * hone ↑i_1 ↑x_1)))
    refine sum_congr rfl fun _ _ => ?_
    --> x✝¹ : Fin M;  x✝ : x✝¹ ∈ univ
    --> ⊢ ∑ x, ∑ x_1, ∑ x_2, orb I i ↑x * B ↑x✝¹ * S0 x x✝¹ * (orb I j ↑x_2 * D ↑x_1 * S0 x_2 x_1) * w0 x x✝¹ x_2 x_1 = ∑ x, ∑ x_1, ∑ i_1, B ↑x✝¹ * (D ↑x * (OS I i ↑x✝¹ ↑x_1 * (OS I j ↑x ↑i_1 * vv (mid ↑x_1 ↑x✝¹) (mid ↑i_1 ↑x)) + OS I i ↑x✝¹ ↑x_1 * hone ↑x_1 ↑x✝¹ * OS I j ↑x ↑i_1 + OS I i ↑x✝¹ ↑x_1 * (OS I j ↑x ↑i_1 * hone ↑i_1 ↑x)))
    rw [sum_comm]
    --> ⊢ ∑ y, ∑ x, ∑ x_1, orb I i ↑x * B ↑x✝¹ * S0 x x✝¹ * (orb I j ↑x_1 * D ↑y * S0 x_1 y) * w0 x x✝¹ x_1 y = …
    iterate 3 refine sum_congr rfl fun _ _ => ?_
    --> x✝⁶ : x✝⁷ ∈ univ;  x✝⁴ : x✝⁵ ∈ univ;  x✝² : x✝³ ∈ univ
    --> ⊢ orb I i ↑x✝³ * B ↑x✝⁷ * S0 x✝³ x✝⁷ * (orb I j ↑x✝¹ * D ↑x✝⁵ * S0 x✝¹ x✝⁵) * w0 x✝³ x✝⁷ x✝¹ x✝⁵ = B ↑x✝⁷ * (D ↑x✝⁵ * (OS I i ↑x✝⁷ ↑x✝³ * (OS I j ↑x✝⁵ ↑x✝¹ * vv (mid ↑x✝³ ↑x✝⁷) (mid ↑x✝¹ ↑x✝⁵)) + OS I i ↑x✝⁷ ↑x✝³ * hone ↑x✝³ ↑x✝⁷ * OS I j ↑x✝⁵ ↑x✝¹ + OS I i ↑x✝⁷ ↑x✝³ * (OS I j ↑x✝⁵ ↑x✝¹ * hone ↑x✝¹ ↑x✝⁵)))
    simp only [we, OS, S0]; ring
  rw [funext h1, QQ_s, lowdin, offd, e, if_neg one_ne_zero, sum_range, mul_assoc, mul_left_comm d, mul_left_comm d]
  --> ⊢ ↑(#HH) * (2 * (d * ∑ i, ∑ j < i, (V2 S0 w0 (orb I ↑i) (T ↑i) (orb I ↑j) (T ↑j) - if ↑i / 6 = ↑j / 6 then V2 S0 w0 (orb I ↑i) (T ↑j) (orb I ↑j) (T ↑i) else 0))) = ↑(#HH) * (2 * (d * ∑ i, ∑ j ∈ range ↑i, ∑ b ∈ range M, T (↑i) b * ∑ d ∈ range M, T j d * WW I (↑i) b j d))
  · iterate 3 refine congrArg _ ?_
    --> ⊢ ∑ i, ∑ j < i, (V2 S0 w0 (orb I ↑i) (T ↑i) (orb I ↑j) (T ↑j) - if ↑i / 6 = ↑j / 6 then V2 S0 w0 (orb I ↑i) (T ↑j) (orb I ↑j) (T ↑i) else 0) = ∑ i, ∑ j ∈ range ↑i, ∑ b ∈ range M, T (↑i) b * ∑ d ∈ range M, T j d * WW I (↑i) b j d
    refine sum_congr rfl fun i _ => ?_
    --> i : Fin 12;  x✝ : i ∈ univ
    --> ⊢ ∑ j < i, (V2 S0 w0 (orb I ↑i) (T ↑i) (orb I ↑j) (T ↑j) - if ↑i / 6 = ↑j / 6 then V2 S0 w0 (orb I ↑i) (T ↑j) (orb I ↑j) (T ↑i) else 0) = ∑ j ∈ range ↑i, ∑ b ∈ range M, T (↑i) b * ∑ d ∈ range M, T j d * WW I (↑i) b j d
    rw [← iio]; refine sum_congr rfl fun j l => ?_
    --> j : Fin 12;  l : j ∈ Iio i
    --> ⊢ … = ∑ b ∈ range M, T (↑i) b * ∑ d ∈ range M, T (↑j) d * WW I (↑i) b (↑j) d
    have l : j.1 < i.1 := mem_Iio (α := F12).1 l
    simp only [ve, WW, l, if_true, mul_sum]
    --> ⊢ (∑ b ∈ range M, ∑ d ∈ range M, T (↑i) b * (T (↑j) d * W0 I (↑i) b (↑j) d) - if ↑i / 6 = ↑j / 6 then ∑ b ∈ range M, ∑ d ∈ range M, T (↑j) b * (T (↑i) d * W0 I (↑i) b (↑j) d) else 0) = ∑ x ∈ range M, ∑ i_1 ∈ range M, T (↑i) x * (T (↑j) i_1 * (W0 I (↑i) x (↑j) i_1 - if ↑i / 6 = ↑j / 6 then W0 I (↑i) i_1 (↑j) x else 0))
    split_ifs <;> simp only [mul_sub, sum_sub_distrib, sub_zero]
    --> h✝ : ↑i / 6 = ↑j / 6
    --> ⊢ … - … = ∑ x ∈ range M, ∑ x_1 ∈ range M, T (↑i) x * (T (↑j) x_1 * W0 I (↑i) x (↑j) x_1) - ∑ x ∈ range M, ∑ x_1 ∈ range M, T (↑i) x * (T (↑j) x_1 * W0 I (↑i) x_1 (↑j) x)
    refine congrArg _ ?_; rw [sum_comm]; /-> ⊢ ∑ y ∈ range M, ∑ x ∈ range M, T (↑j) x * (T (↑i) y * W0 I (↑i) x (↑j) y) = … -/ simp only [mul_left_comm]
  --> ⊢ ∀ (i j : Fin 12), (V2 S0 w0 (orb I ↑i) (T ↑i) (orb I ↑j) (T ↑j) - if ↑i / 6 = ↑j / 6 then V2 S0 w0 (orb I ↑i) (T ↑j) (orb I ↑j) (T ↑i) else 0) = V2 S0 w0 (orb I ↑j) (T ↑j) (orb I ↑i) (T ↑i) - if ↑j / 6 = ↑i / 6 then V2 S0 w0 (orb I ↑j) (T ↑i) (orb I ↑i) (T ↑j) else 0
  · intro i j; /-> i j : Fin 12 -/ simp only [sy (orb I i), eq_comm (a := i.1/6)]
  --> ⊢ ∀ (i j : F12), ↑j / 6 = ↑i / 6 → ∑ x, orb I ↑i ↑x.1 * T ↑j ↑x.2 * S0 x.1 x.2 = if i = j then 1 else 0
  · intro i j e
    --> i j : F12;  e : ↑j / 6 = ↑i / 6
    simp only [Fin.ext_iff, ← h2 i i.2 j e, Fintype.sum_prod_type_right, sum_range, AS, OS, sum_mul, S0]
    --> ⊢ ∑ x, ∑ x_1, orb I ↑i ↑x_1 * T ↑j ↑x * ovl ↑x_1 ↑x = ∑ i_1, ∑ i_2, orb I ↑i ↑i_2 * ovl ↑i_2 ↑i_1 * T ↑j ↑i_1
    exact sum_congr rfl fun _ _ => sum_congr rfl fun _ _ => by ring
theorem upper (F : Facts) : ∃ g, Sy.IsState g ∧ Sy.energy g < EU := by
  have F := F.2.1
  try simp only [and_assoc] at F
  obtain ⟨ha, hm, hg, hG, hn, hE⟩ := F
  --> ha : 0 < al;  hm : ∀ a < M, ∀ b < M, mid a b < NP ∧ ∀ k < 3, 2 * hp (mid a b) k = pt a k + pt b k
  --> hg : ∀ g < 96, ∀ a < M, gp g a < M ∧ ∀ b < M, ip (gp g a) (gp g b) = ip a b ∧ (a = b ∨ gp g a ≠ gp g b)
  --> hG : ∀ g < 96, ∀ h < 96, gmul g h < 96 ∧ chi (gmul g h) = chi g * chi h ∧ gf (gmul g h) = (gf g + gf h) % 2 ∧ chi g * chi g = 1 ∧ (∀ a < M, gp (gmul g h) a = gp h (gp g a)) ∧ ∀ k < 96, h = k ∨ gmul g h ≠ gmul g k
  --> hn : ∀ I < K, ∀ J < I + 1, ∀ g < 96, elem 0 I J g ≠ 0
  --> hE : ∑ I ∈ range K, (co I * co I * EL I I + 2 * ∑ J ∈ range I, co I * co J * EL I J) < 0
  have (g : Fin 96) : ∃ P : Perm (Fin M), ∀ a, (P a).1 = gp g a :=
    ⟨.ofBijective (fun a => ⟨_, (hg g g.2 a a.2).1⟩) (Finite.injective_iff_bijective.1 fun a b e => Fin.ext (((hg g g.2 a a.2).2 b b.2).2.resolve_right (not_not.2 (congrArg Fin.val e)))), fun _ => rfl⟩
  choose P hP using this
  --> P : Fin 96 → Perm (Fin M);  hP : ∀ (g : Fin 96) (a : Fin M), ↑((P g) a) = gp ↑g ↑a
  have (g : Fin 96) : ∃ T : Perm (F12 → Fin M), ∀ a j, T a (fl g j) = P g (a j) := ⟨arrowCongr (fl g) (P g), by simp⟩
  choose T hT using this
  --> T : Fin 96 → Perm (F12 → Fin M)
  --> hT : ∀ (g : Fin 96) (a : F12 → Fin M) (j : F12), (T g) a ((fl ↑g) j) = (P g) (a j)
  have ff g j : fl g (fl g j) = j := by ext; simp only [fl_v]; /-> ⊢ ((↑j + 6 * gf g) % 12 + 6 * gf g) % 12 = ↑j -/ omega
  have hT' g a j : T g a j = P g (a (fl g j)) := by rw [← hT, ff]
  have ipe g (a b : Fin M) : ip (P g a) (P g b) = ip a b := by rw [hP, hP]; /-> ⊢ ip (gp ↑g ↑a) (gp ↑g ↑b) = ip ↑a ↑b -/ exact ((hg g g.2 a a.2).2 b b.2).1
  have inv g c d : QQ S0 w0 (fun a => c (T g a)) (fun a => d (T g a)) = QQ S0 w0 c d := by
    refine Fintype.sum_equiv (T g) _ _ fun a => Fintype.sum_equiv (T g) _ _ fun b => congrArg _ (Eq.symm ?_)
    --> a b : F12 → Fin M  ⊢ Kf S0 w0 ((T g) a) ((T g) b) = Kf S0 w0 a b
    rw [Kf, ← od_perm (fl g), ← Equiv.prod_comp (fl g)]
    --> ⊢ (∏ i, S0 ((T g) a ((fl ↑g) i)) ((T g) b ((fl ↑g) i))) * ∑ p, ∑ q ∈ univ.erase p, w0 ((T g) a ((fl ↑g) p)) ((T g) b ((fl ↑g) p)) ((T g) a ((fl ↑g) q)) ((T g) b ((fl ↑g) q)) = Kf S0 w0 a b
    simp only [Kf, hT, S0, w0, ww, ho_eq, md_eq, hone, ovl, d2, ipe]
  have sy c d : QQ S0 w0 c d = QQ S0 w0 d c := by
    rw [QQ, sum_comm]; refine sum_congr rfl fun a _ => sum_congr rfl fun b _ => ?_
    --> a : F12 → Fin M;  x✝¹ : a ∈ univ;  b : F12 → Fin M;  x✝ : b ∈ univ
    --> ⊢ c b * d a * Kf S0 w0 b a = d a * c b * Kf S0 w0 a b
    rw [mul_comm (c b)]; refine congrArg _ ?_
    --> ⊢ Kf S0 w0 b a = Kf S0 w0 a b
    simp only [Kf, S0, ovl, ← d2_eq, w0, ww, ho, md, norm_sub_rev (Pt (b _)), add_comm (Pt (b _))]
  have DT J (g : Fin 96) a : Dt (Bo J g) a = Dt (orb J) (T g a) := by
    unfold Dt; rw [← Matrix.det_submatrix_equiv_self (fl g) (Mx (orb J) _)]; refine congrArg _ ?_
    --> ⊢ Mx (Bo J ↑g) a = (Mx (orb J) ((T g) a)).submatrix ⇑(fl ↑g) ⇑(fl ↑g)
    ext i j; simp only [Mx, Matrix.submatrix_apply, Matrix.of_apply, hT, hP, fl_v, Bo]
    --> i j : F12
    --> ⊢ (if ↑i / 6 = ↑j / 6 then orb J ((↑i + 6 * gf ↑g) % 12) (gp ↑g ↑(a j)) else 0) = if (↑i + 6 * gf ↑g) % 12 / 6 = (↑j + 6 * gf ↑g) % 12 / 6 then orb J ((↑i + 6 * gf ↑g) % 12) (gp ↑g ↑(a j)) else 0
    exact if_congr (by omega) rfl rfl
  let C J (a : F12 → Fin M) := ∑ g : Fin 96, chi g * Dt (Bo J g) a
  have CT J (g : Fin 96) a : C J (T g a) = chi g * C J a := by
    simp only [C, mul_sum, DT]
    --> ⊢ ∑ x, chi ↑x * Dt (orb J) ((T x) ((T g) a)) = ∑ i, chi ↑g * (chi ↑i * Dt (orb J) ((T i) a))
    have G (h : Fin 96) := hG g g.2 h h.2
    --> G : ∀ (h : Fin 96), gmul ↑g ↑h < 96 ∧ chi (gmul ↑g ↑h) = chi ↑g * chi ↑h ∧ gf (gmul ↑g ↑h) = (gf ↑g + gf ↑h) % 2 ∧ chi ↑g * chi ↑g = 1 ∧ (∀ a < M, gp (gmul ↑g ↑h) a = gp (↑h) (gp (↑g) a)) ∧ ∀ k < 96, ↑h = k ∨ gmul ↑g ↑h ≠ gmul (↑g) k
    refine Fintype.sum_bijective (fun h : Fin 96 => (⟨_, (G h).1⟩ : Fin 96)) (Finite.injective_iff_bijective.1 fun a b e => Fin.ext (((G a).2.2.2.2.2 b b.2).resolve_right (not_not.2 (congrArg Fin.val e)))) _ _ fun h => ?_
    --> h : Fin 96
    --> ⊢ chi ↑h * Dt (orb J) ((T h) ((T g) a)) = chi ↑g * (chi ↑⟨gmul ↑g ↑h, ⋯⟩ * Dt (orb J) ((T ⟨gmul ↑g ↑h, ⋯⟩) a))
    obtain ⟨l, b, c, d, e, -⟩ := G h
    --> l : gmul ↑g ↑h < 96;  b : chi (gmul ↑g ↑h) = chi ↑g * chi ↑h
    --> c : gf (gmul ↑g ↑h) = (gf ↑g + gf ↑h) % 2;  d : chi ↑g * chi ↑g = 1
    --> e : ∀ a < M, gp (gmul ↑g ↑h) a = gp (↑h) (gp (↑g) a)
    --> right✝ : ∀ k < 96, ↑h = k ∨ gmul ↑g ↑h ≠ gmul (↑g) k
    have : T h (T g a) = T ⟨_, l⟩ a := by
      ext j; simp only [hT', hP, e _ (a _).2]
      --> j : F12  ⊢ gp (↑h) (gp ↑g ↑(a ((fl ↑g) ((fl ↑h) j)))) = gp (↑h) (gp ↑g ↑(a ((fl (gmul ↑g ↑h)) j)))
      rw [show fl g (fl h j) = fl (gmul g h) j by ext; simp only [fl_v]; /-> ⊢ ((↑j + 6 * gf ↑h) % 12 + 6 * gf ↑g) % 12 = (↑j + 6 * gf (gmul ↑g ↑h)) % 12 -/ omega]
    --> this : (T h) ((T g) a) = (T ⟨gmul ↑g ↑h, l⟩) a
    simp only [this, b, ← mul_assoc, d, one_mul]
  have CC I J (i : I < K) (j : J ≤ I) : QQ S0 w0 (C I) (C J) = 96 * (HH.card * 2) * EL I J := by
    have (g : Fin 96) : chi g * QQ S0 w0 (Dt (Bo I g)) (C J) = HH.card * 2 * EL I J := by
      rw [← QQ_s, funext (DT I g)]; simp only [← CT]
      --> ⊢ (QQ S0 w0 (fun x => Dt (orb I) ((T g) x)) fun a => C J ((T g) a)) = ↑(#HH) * 2 * EL I J
      rw [inv, EL, if_pos j, sum_range, mul_sum]
      --> ⊢ QQ S0 w0 (Dt (orb I)) (C J) = ∑ i, ↑(#HH) * 2 * (chi ↑i * elem 1 I J ↑i)
      refine (QQ_r _ _ _ _ _ _).trans (sum_congr rfl fun h _ => ?_)
      --> h : Fin 96;  x✝ : h ∈ univ
      --> ⊢ chi ↑h * QQ S0 w0 (Dt (orb I)) (Dt (Bo J ↑h)) = ↑(#HH) * 2 * (chi ↑h * elem 1 I J ↑h)
      rw [elem_ok (fun a x b y => (hm a x b y).2) (hn I i J (by omega) h h.2)]; /-> ⊢ chi ↑h * (↑(#HH) * 2 * elem 1 I J ↑h) = ↑(#HH) * 2 * (chi ↑h * elem 1 I J ↑h) -/ ring
    refine (QQ_l _ _ _ _ _ _).trans ?_
    --> ⊢ ∑ i, chi ↑i * QQ S0 w0 (Dt (Bo I ↑i)) (C J) = 96 * (↑(#HH) * 2) * EL I J
    simp [this, mul_assoc]
  have tot n (l : n ≤ K) : ∑ I ∈ range n, ∑ J ∈ range n, co I * (co J * QQ S0 w0 (C I) (C J)) = 96 * (HH.card * 2) * ∑ I ∈ range n, (co I * co I * EL I I + 2 * ∑ J ∈ range I, co I * co J * EL I J) := by
    induction n with
    --> l : 0 ≤ K  ⊢ ∑ I ∈ range 0, ∑ J ∈ range 0, … = 96 * (↑(#HH) * 2) * ∑ I ∈ range 0, …
    | zero => simp
    | succ n ih =>
      --> ih : n ≤ K → ∑ I ∈ range n, ∑ J ∈ range n, co I * (co J * QQ S0 w0 (C I) (C J)) = 96 * (↑(#HH) * 2) * ∑ I ∈ range n, (co I * co I * EL I I + 2 * ∑ J ∈ range I, co I * co J * EL I J)
      --> l : n + 1 ≤ K
      --> ⊢ ∑ I ∈ range (n + 1), ∑ J ∈ range (n + 1), … = 96 * (↑(#HH) * 2) * ∑ I ∈ range (n + 1), …
      have : ∑ J ∈ range n, co n * (co J * QQ S0 w0 (C n) (C J)) = 96 * (HH.card * 2) * ∑ J ∈ range n, co n * co J * EL n J := by
        rw [mul_sum]; /-> ⊢ … = ∑ i ∈ range n, 96 * (↑(#HH) * 2) * (co n * co i * EL n i) -/ exact sum_congr rfl fun J h => by rw [CC n J l (mem_range.1 h).le]; /-> J : ℕ;  h : J ∈ range n  ⊢ co n * (co J * (96 * (↑(#HH) * 2) * EL n J)) = 96 * (↑(#HH) * 2) * (co n * co J * EL n J) -/ ring
      simp only [sum_range_succ, sum_add_distrib] at ih ⊢
      --> ih : n ≤ K → … = 96 * (↑(#HH) * 2) * (∑ x ∈ range n, co x * co x * EL x x + ∑ x ∈ range n, 2 * ∑ J ∈ range x, co x * co J * EL x J)
      --> ⊢ ∑ x ∈ range n, ∑ J ∈ range n, co x * (co J * QQ S0 w0 (C x) (C J)) + ∑ J ∈ range n, co n * (co J * QQ S0 w0 (C n) (C J)) + (∑ x ∈ range n, co x * (co n * QQ S0 w0 (C x) (C n)) + co n * (co n * QQ S0 w0 (C n) (C n))) = 96 * (↑(#HH) * 2) * (∑ x ∈ range n, co x * co x * EL x x + co n * co n * EL n n + (∑ x ∈ range n, 2 * ∑ J ∈ range x, co x * co J * EL x J + 2 * ∑ J ∈ range n, co n * co J * EL n J))
      rw [ih (by omega), sum_congr rfl (f := fun I => co I * (co n * _)) (fun I _ => by rw [sy, mul_left_comm]), this, CC n n l le_rfl]; /-> ⊢ 96 * (↑(#HH) * 2) * (∑ x ∈ range n, co x * co x * EL x x + …) + 96 * (↑(#HH) * 2) * ∑ J ∈ range n, co n * co J * EL n J + (96 * (↑(#HH) * 2) * ∑ J ∈ range n, co n * co J * EL n J + co n * (co n * (96 * (↑(#HH) * 2) * EL n n))) = 96 * (↑(#HH) * 2) * (∑ x ∈ range n, co x * co x * EL x x + co n * co n * EL n n + (∑ x ∈ range n, 2 * ∑ J ∈ range x, co x * co J * EL x J + …)) -/ ring
  let c a := ∑ I ∈ range K, co I * C I a
  refine trial ha c (fun a j => Pt (a j)) (fun i j n h x => ?_) (lt_of_eq_of_lt (b := QQ S0 w0 c c) ?_ ?_)
  --> i j : Fin 12;  n : i ≠ j;  h : ↑i < 6 ↔ ↑j < 6;  x : Fin 12 → Space
  --> ⊢ (fun x => ∑ s, c s * Gs al (fun j => Pt ↑(s j)) x) (x ∘ ⇑(swap i j)) = -(fun x => ∑ s, c s * Gs al (fun j => Pt ↑(s j)) x) x
  · dsimp only; rw [← sum_neg_distrib]; symm
    --> ⊢ ∑ x_1, -(c x_1 * Gs al (fun j => Pt ↑(x_1 j)) x) = ∑ s, c s * Gs al (fun j => Pt ↑(s j)) (x ∘ ⇑(swap i j))
    refine Fintype.sum_equiv (arrowCongr (swap i j).symm (.refl _)) _ _ fun a => ?_
    --> a : Fin 12 → Fin M
    --> ⊢ -(c a * Gs al (fun j => Pt ↑(a j)) x) = c (((Equiv.symm (swap i j)).arrowCongr (Equiv.refl (Fin M))) a) * Gs al (fun j_1 => Pt ↑(((Equiv.symm (swap i j)).arrowCongr (Equiv.refl (Fin M))) a j_1)) (x ∘ ⇑(swap i j))
    change _ = c (a ∘ swap i j) * Gs al (fun k => Pt (a (swap i j k))) _
    --> ⊢ … = c (a ∘ ⇑(swap i j)) * Gs al (fun k => Pt ↑(a ((swap i j) k))) (x ∘ ⇑(swap i j))
    rw [← neg_mul]; refine congrArg₂ _ ?_ (Equiv.prod_comp (swap i j) _).symm
    --> ⊢ -c a = c (a ∘ ⇑(swap i j))
    simp only [c, C, Dt_swap _ _ n (show i.1/6 = j.1/6 by omega), mul_neg, sum_neg_distrib]
  --> ⊢ (∑ s, ∑ t, c s * c t * KK al EU (fun j => Pt ↑(s j)) fun j => Pt ↑(t j)) = QQ S0 w0 c c
  · simp only [QQ, Kf, KK, So, d2_eq, S0, ovl, w0]
  --> ⊢ QQ S0 w0 c c < 0
  · have : 0 < HH.card := card_pos.2 ⟨1, mHH.2 fun _ => rfl⟩
    simp only [c]; rw [QQ_l]; simp only [QQ_r _ _ (range K), mul_sum]
    --> ⊢ ∑ x ∈ range K, ∑ i ∈ range K, co x * (co i * QQ S0 w0 (C x) (C i)) < 0
    rw [tot K le_rfl]; /-> ⊢ 96 * (↑(#HH) * 2) * ∑ I ∈ range K, (co I * co I * EL I I + 2 * ∑ J ∈ range I, co I * co J * EL I J) < 0 -/ exact mul_neg_of_pos_of_neg (by positivity) hE
end Numerics
def tt (x : Space) := (400-(x 0^2+x 1^2+x 2^2))/(400+(x 0^2+x 1^2+x 2^2))
def XX (x : Space) (k : Fin 3) := (1+tt x)*x k/20
def pp (x y : Space) := XX x 0*XX y 0+XX x 1*XX y 1+XX x 2*XX y 2
lemma pp_c (x y) : pp x y = pp y x := by unfold pp; /-> ⊢ XX x 0 * XX y 0 + XX x 1 * XX y 1 + XX x 2 * XX y 2 = XX y 0 * XX x 0 + XX y 1 * XX x 1 + XX y 2 * XX x 2 -/ ring
lemma tt_p (x) : 0 < 1+tt x := by unfold tt; field_simp; /-> ⊢ 0 * (400 + (x.ofLp 0 ^ 2 + x.ofLp 1 ^ 2 + x.ofLp 2 ^ 2)) < 400 + (x.ofLp 0 ^ 2 + x.ofLp 1 ^ 2 + x.ofLp 2 ^ 2) + (400 - (x.ofLp 0 ^ 2 + x.ofLp 1 ^ 2 + x.ofLp 2 ^ 2)) -/ linarith
lemma tt_r (x) : (1+tt x)*(x 0^2+x 1^2+x 2^2) = 400*(1-tt x) := by unfold tt; field_simp; /-> ⊢ … * (400 + (x.ofLp 0 ^ 2 + x.ofLp 1 ^ 2 + x.ofLp 2 ^ 2) + (400 - (x.ofLp 0 ^ 2 + x.ofLp 1 ^ 2 + x.ofLp 2 ^ 2))) = 400 * (400 + (x.ofLp 0 ^ 2 + x.ofLp 1 ^ 2 + x.ofLp 2 ^ 2) - (400 - (x.ofLp 0 ^ 2 + x.ofLp 1 ^ 2 + x.ofLp 2 ^ 2))) -/ ring
lemma pp_s (x) : 1-tt x^2 = pp x x := by unfold pp XX; /-> ⊢ 1 - tt x ^ 2 = (1 + tt x) * x.ofLp 0 / 20 * ((1 + tt x) * x.ofLp 0 / 20) + (1 + tt x) * x.ofLp 1 / 20 * ((1 + tt x) * x.ofLp 1 / 20) + (1 + tt x) * x.ofLp 2 / 20 * ((1 + tt x) * x.ofLp 2 / 20) -/ linear_combination -(1+tt x)/400*tt_r x
lemma pp_n (x y) : 0 ≤ pp x x*pp y y-pp x y^2 := by
  unfold pp; /-> ⊢ 0 ≤ (XX x 0 * XX x 0 + XX x 1 * XX x 1 + XX x 2 * XX x 2) * (XX y 0 * XX y 0 + XX y 1 * XX y 1 + XX y 2 * XX y 2) - (XX x 0 * XX y 0 + XX x 1 * XX y 1 + XX x 2 * XX y 2) ^ 2 -/ linarith [sq_nonneg (XX x 0*XX y 1-XX x 1*XX y 0), sq_nonneg (XX x 0*XX y 2-XX x 2*XX y 0), sq_nonneg (XX x 2*XX y 1-XX x 1*XX y 2)]
lemma pp_0 (x) : 0 ≤ pp x x := by unfold pp; simp only [← sq]; /-> ⊢ 0 ≤ XX x 0 ^ 2 + XX x 1 ^ 2 + XX x 2 ^ 2 -/ positivity
lemma tt_b (x) : |tt x| ≤ 1 := (sq_le_one_iff_abs_le_one _).1 (by linarith [pp_s x, pp_0 x])
lemma pp_b (x y) : |pp x y| ≤ 1 := (sq_le_one_iff_abs_le_one _).1 (by
  --> ⊢ pp x y ^ 2 ≤ 1
  have h x : pp x x ≤ 1 := by linarith [pp_s x, sq_nonneg (tt x)]
  linarith [pp_n x y, mul_le_one₀ (h x) (pp_0 y) (h y)])
lemma dist_e (x y) : 1-tt x*tt y-pp x y = (1+tt x)*(1+tt y)*‖x-y‖^2/800 := by
  simp only [nsq, pp, XX, PiLp.sub_apply]; /-> ⊢ 1 - tt x * tt y - ((1 + tt x) * x.ofLp 0 / 20 * ((1 + tt y) * y.ofLp 0 / 20) + (1 + tt x) * x.ofLp 1 / 20 * ((1 + tt y) * y.ofLp 1 / 20) + (1 + tt x) * x.ofLp 2 / 20 * ((1 + tt y) * y.ofLp 2 / 20)) = (1 + tt x) * (1 + tt y) * ((x.ofLp 0 - y.ofLp 0) ^ 2 + (x.ofLp 1 - y.ofLp 1) ^ 2 + (x.ofLp 2 - y.ofLp 2) ^ 2) / 800 -/ linear_combination -(1+tt y)/800*tt_r x-(1+tt x)/800*tt_r y
@[fun_prop] lemma tt_c : ContDiff ℝ (⊤:ℕ∞) tt := .div (by fun_prop) (by fun_prop) fun _ => by positivity
@[fun_prop] lemma tt_c' : Continuous tt := tt_c.continuous
def ln (x : Space) (k : Fin 3) (s : ℝ) : Space := x + s • EuclideanSpace.single k 1
@[simp] lemma ln0 (x k) : ln x k 0 = x := by simp [ln]
lemma ln_d (x k l) : HasDerivAt (fun s => ln x k s l) (if l = k then 1 else 0) 0 :=
  (((hasDerivAt_id' (0:ℝ)).mul_const (EuclideanSpace.single k (1:ℝ) l)).const_add (x l)).congr_deriv (by simp)
lemma tt_d (x k) : HasDerivAt (fun s => tt (ln x k s)) (-(1+tt x)*XX x k/20) 0 := by
  have h := (((ln_d x k 0).fun_pow 2).fun_add ((ln_d x k 1).fun_pow 2)).fun_add ((ln_d x k 2).fun_pow 2)
  --> h : HasDerivAt (fun i => (ln x k i).ofLp 0 ^ 2 + (ln x k i).ofLp 1 ^ 2 + (ln x k i).ofLp 2 ^ 2) (((↑2 * (ln x k 0).ofLp 0 ^ (2 - 1) * if 0 = k then 1 else 0) + ↑2 * (ln x k 0).ofLp 1 ^ (2 - 1) * if 1 = k then 1 else 0) + ↑2 * (ln x k 0).ofLp 2 ^ (2 - 1) * if 2 = k then 1 else 0) 0
  refine ((h.const_sub 400).fun_div (h.const_add 400) (by positivity)).congr_deriv ?_
  fin_cases k <;> simp [XX, tt] <;> field_simp <;> ring
lemma XX_d (x k l) : HasDerivAt (fun s => XX (ln x k s) l) (((1+tt x)*(if l = k then 1 else 0)-XX x k*XX x l)/20) 0 :=
  ((((tt_d x k).const_add 1).fun_mul (ln_d x k l)).div_const 20).congr_deriv (by simp only [ln0, XX]; /-> ⊢ (-(1 + tt x) * ((1 + tt x) * x.ofLp k / 20) / 20 * x.ofLp l + (1 + tt x) * if l = k then 1 else 0) / 20 = (((1 + tt x) * if l = k then 1 else 0) - (1 + tt x) * x.ofLp k / 20 * ((1 + tt x) * x.ofLp l / 20)) / 20 -/ ring)
lemma pp_d (x y k) : HasDerivAt (fun s => pp (ln x k s) y) (((1+tt x)*XX y k-pp x y*XX x k)/20) 0 :=
  ((((XX_d x k 0).mul_const _).fun_add ((XX_d x k 1).mul_const _)).fun_add ((XX_d x k 2).mul_const _)).congr_deriv (by fin_cases k <;> simp [pp] <;> ring)
lemma frame (x) : ∃ Z : Space → ℂ, ∀ y z, pp x x*pp y z-pp x y*pp x z = (Z y).re*(Z z).re+(Z y).im*(Z z).im := by
  unfold pp; generalize XX x 0 = a; generalize XX x 1 = b; generalize XX x 2 = c
  --> a b c : ℝ
  --> ⊢ ∃ Z, ∀ (y z : Space), (a * a + b * b + c * c) * (XX y 0 * XX z 0 + XX y 1 * XX z 1 + XX y 2 * XX z 2) - (a * XX y 0 + b * XX y 1 + c * XX y 2) * (a * XX z 0 + b * XX z 1 + c * XX z 2) = …
  by_cases h : a^2+b^2 = 0
  --> h : a ^ 2 + b ^ 2 = 0
  · obtain rfl : a = 0 := by nlinarith
    --> ⊢ ∃ Z, ∀ (y z : Space), (0 * 0 + b * b + c * c) * … - (0 * XX y 0 + b * XX y 1 + c * XX y 2) * (0 * XX z 0 + b * XX z 1 + c * XX z 2) = …
    obtain rfl : b = 0 := by nlinarith
    --> ⊢ ∃ Z, ∀ (y z : Space), (0 * 0 + 0 * 0 + c * c) * … - (0 * XX y 0 + 0 * XX y 1 + c * XX y 2) * (0 * XX z 0 + 0 * XX z 1 + c * XX z 2) = …
    exact ⟨fun y => ⟨c*XX y 0, c*XX y 1⟩, fun y z => by dsimp; /-> y z : Space  ⊢ … = c * XX y 0 * (c * XX z 0) + c * XX y 1 * (c * XX z 1) -/ ring⟩
  --> h : ¬a ^ 2 + b ^ 2 = 0
  refine ⟨fun y => ⟨√((a^2+b^2+c^2)/(a^2+b^2))*(a*XX y 1-b*XX y 0), √(1/(a^2+b^2))*((a^2+b^2)*XX y 2-c*(a*XX y 0+b*XX y 1))⟩, fun y z => ?_⟩
  --> y z : Space  ⊢ (long)
  dsimp only; rw [mul_mul_mul_comm (√_), mul_mul_mul_comm (√(1/_)), mul_self_sqrt (by positivity), mul_self_sqrt (by positivity)]; field_simp; /-> ⊢ (a ^ 2 + b ^ 2) * ((a ^ 2 + b ^ 2 + c ^ 2) * … - …) = (a ^ 2 + b ^ 2 + c ^ 2) * (a * XX y 1 - b * XX y 0) * (a * XX z 1 - b * XX z 0) + ((a ^ 2 + b ^ 2) * XX y 2 - c * (a * XX y 0 + b * XX y 1)) * ((a ^ 2 + b ^ 2) * XX z 2 - c * (a * XX z 0 + b * XX z 1)) -/ ring
def Av (W : Fin 12 → Fin 12 → Fin 12 → ℝ) := ∑ i, ∑ j ∈ univ.erase i, ∑ k ∈ (univ.erase i).erase j, W i j k
section
variable (W U : Fin 12 → Fin 12 → Fin 12 → ℝ)
lemma Av_add : Av (fun i j k => W i j k+U i j k) = Av W+Av U := by simp only [Av, sum_add_distrib]
lemma Av_mul (c) : Av (fun i j k => c*W i j k) = c*Av W := by simp only [Av, mul_sum]
lemma Av_sum {I} (s : Finset I) (W : I → Fin 12 → Fin 12 → Fin 12 → ℝ) : Av (fun i j k => ∑ r ∈ s, W r i j k) = ∑ r ∈ s, Av (W r) := by simp only [Av, sum_comm (t := s)]
lemma Av_23 : Av W = Av fun i j k => W i k j := sum_congr rfl fun i _ => sum_comm' (by simp; /-> ⊢ ∀ (x y : Fin 12), ¬x = i ∧ ¬y = x ∧ ¬y = i ↔ (¬x = y ∧ ¬x = i) ∧ ¬y = i -/ grind)
lemma Av_12 : Av W = Av fun i j k => W j i k := by
  rw [Av, sum_comm' (t' := univ) (s' := fun j => univ.erase j) (by simp; /-> ⊢ ∀ (x y : Fin 12), ¬y = x ↔ ¬x = y -/ grind)]
  --> ⊢ ∑ y, ∑ x ∈ univ.erase y, ∑ k ∈ (univ.erase x).erase y, W x y k = Av fun i j k => W j i k
  exact sum_congr rfl fun i _ => sum_congr rfl fun j _ => by rw [erase_right_comm]
lemma Av_p (f : Fin 12 → Fin 12 → ℝ) : Av (fun i j _ => f i j) = 10*∑ i, ∑ j ∈ univ.erase i, f i j := by
  simp only [Av, mul_sum]; refine sum_congr rfl fun i _ => sum_congr rfl fun j h => ?_
  --> i : Fin 12;  x✝ : i ∈ univ;  j : Fin 12;  h : j ∈ univ.erase i
  --> ⊢ ∑ x ∈ (univ.erase i).erase j, f i j = 10 * f i j
  rw [sum_const, card_erase_of_mem h]; /-> ⊢ (#(univ.erase i) - 1) • f i j = 10 * f i j -/ simp
lemma Av_c (c) : Av (fun _ _ _ => c) = 1320*c := by rw [Av_p]; simp; /-> ⊢ 10 * (12 * (11 * c)) = 1320 * c -/ ring
lemma Av_le {W U} (h : ∀ i j k, j ≠ i → W i j k ≤ U i j k) : Av W ≤ Av U := sum_le_sum fun i _ => sum_le_sum fun j n => sum_le_sum fun k _ => h i j k (ne_of_mem_erase n)
lemma Av_k (f : Fin 12 → Fin 12 → ℝ) : Av (fun i j k => f i j^2+10*(f i j*f i k)) = 10*∑ i, (∑ j ∈ univ.erase i, f i j)^2 := by
  rw [Av_add, Av_mul, Av_p, Av, ← mul_add, ← sum_add_distrib]; refine congrArg _ (sum_congr rfl fun i _ => ?_)
  --> i : Fin 12;  x✝ : i ∈ univ
  --> ⊢ ∑ j ∈ univ.erase i, f i j ^ 2 + ∑ j ∈ univ.erase i, ∑ k ∈ (univ.erase i).erase j, f i j * f i k = (∑ j ∈ univ.erase i, f i j) ^ 2
  rw [← sum_add_distrib, sq, sum_mul_sum]; /-> ⊢ ∑ x ∈ univ.erase i, (f i x ^ 2 + ∑ k ∈ (univ.erase i).erase x, f i x * f i k) = ∑ i_1 ∈ univ.erase i, ∑ j ∈ univ.erase i, f i i_1 * f i j -/ exact sum_congr rfl fun j h => by rw [sum_erase_eq_sub h]; /-> j : Fin 12;  h : j ∈ univ.erase i  ⊢ f i j ^ 2 + (∑ x ∈ univ.erase i, f i j * f i x - f i j * f i j) = ∑ j_1 ∈ univ.erase i, f i j * f i j_1 -/ ring
end
lemma hardy {f F : Cf → ℝ} (c : ContDiff ℝ (⊤:ℕ∞) f) (s : HasCompactSupport f) (C : ContDiff ℝ (⊤:ℕ∞) F) (a : ℝ) (v) :
    ∃ z, Has volume (fun x => (a*fderiv ℝ F x v-F x^2)*f x^2) z ∧ z ≤ a^2 * ∫ x, fderiv ℝ f x v^2 := by
  have I {g : Cf → ℝ} (h : Continuous g) : Integrable fun x => g x*f x^2 := (h.mul (c.continuous.pow 2)).integrable_of_hasCompactSupport (cs_sq s).mul_left
  have i := I (g := fun x => a*fderiv ℝ F x v-F x^2) ((continuous_const.mul (fd_c C v)).sub (C.continuous.pow 2))
  --> i : Integrable (fun x => (a * (fderiv ℝ F x) v - F x ^ 2) * f x ^ 2) volume
  have j : Integrable fun x => F x*fderiv ℝ (fun x => f x^2) x v := (C.continuous.mul (fd_c (c.pow 2) v)).integrable_of_hasCompactSupport ((cs_sq s).fderiv_apply ℝ v).mul_left
  have e := integral_mul_fderiv_eq_neg_fderiv_mul_of_integrable (I (fd_c C v)) j (I C.continuous) (fun x _ => C.differentiable (by simp) x) (fun x _ => (c.pow 2).differentiable (by simp) x)
  --> e : ∫ (x : Cf), F x * (fderiv ℝ (fun x => f x ^ 2) x) v = -∫ (x : Cf), (fderiv ℝ F x) v * f x ^ 2
  have h := (Has.mul ⟨cs_int (fd_c c v) (s.fderiv_apply ℝ v), rfl⟩ (a^2)).add ((Has.add ⟨j, e⟩ ⟨I (fd_c C v), rfl⟩).mul a)
  --> h : Has volume (fun x => a ^ 2 * (fderiv ℝ f x) v ^ 2 + a * (F x * (fderiv ℝ (fun x => f x ^ 2) x) v + (fderiv ℝ F x) v * f x ^ 2)) ((a ^ 2 * ∫ (x : Cf), (fderiv ℝ f x) v ^ 2) + a * ((-∫ (x : Cf), (fderiv ℝ F x) v * f x ^ 2) + ∫ (x : Cf), (fderiv ℝ F x) v * f x ^ 2))
  refine ⟨_, ⟨i, rfl⟩, (integral_mono i h.1 fun x => ?_).trans (by rw [h.2]; /-> ⊢ (a ^ 2 * ∫ (x : Cf), (fderiv ℝ f x) v ^ 2) + a * ((-∫ (x : Cf), (fderiv ℝ F x) v * f x ^ 2) + ∫ (x : Cf), (fderiv ℝ F x) v * f x ^ 2) ≤ … -/ simp)⟩
  --> x : Cf
  --> ⊢ … ≤ a ^ 2 * (fderiv ℝ f x) v ^ 2 + a * (F x * (fderiv ℝ (fun x => f x ^ 2) x) v + (fderiv ℝ F x) v * f x ^ 2)
  dsimp only; rw [((c.differentiable (by simp) x).hasFDerivAt.pow 2).fderiv]; simp
  --> ⊢ … ≤ a ^ 2 * (fderiv ℝ f x) v ^ 2 + a * (F x * (2 * f x * (fderiv ℝ f x) v) + (fderiv ℝ F x) v * f x ^ 2)
  linarith [sq_nonneg (a*fderiv ℝ f x v+F x*f x)]
lemma barta {n : ℕ} {a : ℕ → ℝ} {F : ℕ → Fin 12 → Fin 3 → Cf → ℝ} {E : ℝ} (C : ∀ r i k, ContDiff ℝ (⊤:ℕ∞) (F r i k)) (ha : ∑ r ∈ range n, a r^2 ≤ 1/2)
    (h : ∀ x : Cf, (∀ i j, j ≠ i → x i ≠ x j) → E ≤ Pot x + ∑ r ∈ range n, ∑ i, ∑ k, (a r*fderiv ℝ (F r i k) x (ee i k)-F r i k x^2)) (f) (S : Sy.IsState f) : E ≤ Sy.energy f := by
  obtain ⟨c, s, -, N⟩ := S
  --> c : ContDiff ℝ (↑⊤) f;  s : HasCompactSupport f;  N : ∫ (x : Fin 12 → Space), f x ^ 2 = 1
  choose z hz lz using fun r i k => hardy c s (C r i k) (a r) (ee i k)
  --> z : ℕ → Fin 12 → Fin 3 → ℝ
  --> hz : ∀ (r : ℕ) (i : Fin 12) (k : Fin 3), Has volume (fun x => (a r * (fderiv ℝ (F r i k) x) (ee i k) - F r i k x ^ 2) * f x ^ 2) (z r i k)
  --> lz : ∀ (r : ℕ) (i : Fin 12) (k : Fin 3), z r i k ≤ a r ^ 2 * ∫ (x : Cf), (fderiv ℝ f x) (ee i k) ^ 2
  have V := pot_int (f := fun x => f x^2) (c.continuous.pow 2) (cs_sq s)
  --> V : Integrable (fun x => Pot x * f x ^ 2) volume
  have A := Has.add ⟨V, rfl⟩ (Has.sum (range n) fun r _ => Has.sum univ fun i _ => Has.sum univ fun k _ => hz r i k)
  --> A : Has volume (fun x => Pot x * f x ^ 2 + ∑ i ∈ range n, ∑ i_1, ∑ i_2, (a i * (fderiv ℝ (F i i_1 i_2) x) (ee i_1 i_2) - F i i_1 i_2 x ^ 2) * f x ^ 2) ((∫ (x : Cf), Pot x * f x ^ 2) + ∑ i ∈ range n, ∑ i_1, ∑ i_2, z i i_1 i_2)
  have B := Has.mul ⟨cs_int c.continuous s, N⟩ E
  --> B : Has volume (fun x => E * f x ^ 2) (E * 1)
  have K : Has volume (Kin f) _ := Has.sum univ fun i _ => Has.sum univ fun k _ => (Has.mul ⟨cs_int (fd_c c (ee i k)) (s.fderiv_apply ℝ _), rfl⟩ (1/2)).cg (fun x => by ring) rfl
  --> K : Has volume (Kin f) (∑ i, ∑ i_1, 1 / 2 * ∫ (x : Cf), (fderiv ℝ f x) (ee i i_1) ^ 2)
  have ae : ∀ᵐ x : Cf, ∀ i j, j ≠ i → x i ≠ x j := by
    simp only [ae_all_iff]; intro i j n
    --> ha : ∑ r ∈ range n✝, a r ^ 2 ≤ 1 / 2;  h : ∀ (x : Cf), … → E ≤ Pot x + ∑ r ∈ range n✝, …
    --> A : Has volume (fun x => Pot x * f x ^ 2 + ∑ i ∈ range n✝, …) ((∫ (x : Cf), Pot x * f x ^ 2) + ∑ i ∈ range n✝, ∑ i_1, ∑ i_2, z i i_1 i_2)
    --> i j : Fin 12;  n : j ≠ i  ⊢ ∀ᵐ (a : Cf), a i ≠ a j
    rw [ae_iff]; simp only [not_not]
    --> ⊢ volume {a | a i = a j} = 0
    refine Measure.addHaar_submodule volume (LinearMap.eqLocus (LinearMap.proj i : Cf →ₗ[ℝ] Space) (LinearMap.proj j)) fun e => ?_
    --> e : (LinearMap.proj i).eqLocus (LinearMap.proj j) = ⊤  ⊢ False
    have := Submodule.eq_top_iff'.1 e (ee i 0)
    --> this : ee i 0 ∈ (LinearMap.proj i).eqLocus (LinearMap.proj j)
    simp [ee, n] at this
  have l := integral_mono_ae B.1 A.1 (ae.mono fun x d => by simp only [← sum_mul, ← add_mul]; /-> x : Cf;  d : ∀ (i j : Fin 12), j ≠ i → x i ≠ x j  ⊢ E * f x ^ 2 ≤ (Pot x + ∑ i ∈ range n, ∑ i_1, ∑ i_2, (a i * (fderiv ℝ (F i i_1 i_2) x) (ee i_1 i_2) - F i i_1 i_2 x ^ 2)) * f x ^ 2 -/ exact mul_le_mul_of_nonneg_right (h x d) (sq_nonneg _))
  --> l : ∫ (x : Cf), E * f x ^ 2 ≤ ∫ (x : Cf), Pot x * f x ^ 2 + ∑ i ∈ range n, ∑ i_1, ∑ i_2, (a i * (fderiv ℝ (F i i_1 i_2) x) (ee i_1 i_2) - F i i_1 i_2 x ^ 2) * f x ^ 2
  rw [A.2, B.2, mul_one, add_comm] at l
  --> l : E ≤ ∑ i ∈ range n, ∑ i_1, ∑ i_2, z i i_1 i_2 + ∫ (x : Cf), Pot x * f x ^ 2
  rw [en_eq, integral_add K.1 V, K.2]; refine l.trans (add_le_add ?_ le_rfl)
  --> ⊢ ∑ i ∈ range n, ∑ i_1, ∑ i_2, z i i_1 i_2 ≤ ∑ i, ∑ i_1, 1 / 2 * ∫ (x : Cf), (fderiv ℝ f x) (ee i i_1) ^ 2
  simp only [sum_comm (s := range n)]
  --> ⊢ ∑ x, ∑ y, ∑ x_1 ∈ range n, z x_1 x y ≤ ∑ i, ∑ i_1, 1 / 2 * ∫ (x : Cf), (fderiv ℝ f x) (ee i i_1) ^ 2
  refine sum_le_sum fun i _ => sum_le_sum fun k _ => (sum_le_sum fun r _ => lz r i k).trans ?_
  --> i : Fin 12;  x✝¹ : i ∈ univ;  k : Fin 3;  x✝ : k ∈ univ
  --> ⊢ ∑ i_1 ∈ range n, a i_1 ^ 2 * ∫ (x : Cf), (fderiv ℝ f x) (ee i k) ^ 2 ≤ 1 / 2 * ∫ (x : Cf), (fderiv ℝ f x) (ee i k) ^ 2
  rw [← sum_mul]; /-> ⊢ (∑ i ∈ range n, a i ^ 2) * … ≤ … -/ exact mul_le_mul_of_nonneg_right ha (by positivity)
namespace Numerics
def mon (e : ℕ → ℕ) (x y z : Space) := tt x^e 0*tt y^e 1*tt z^e 2*pp y z^e 3*pp x z^e 4*pp x y^e 5
def Po (m f r : ℕ) (x y z : Space) := ∑ a ∈ range (fn f), mw m f a * fc f a r * mon (me m f a) x y z
def It (p : ℕ) (x y z : Space) := (∑ s ∈ range (mn p), tc (mt p s) * mon (te (mt p s)) x y z) * ∑ r ∈ range (rk (fa p)), Po (ma p) (fa p) r x y z * Po (mb p) (fb p) r x y z
def Ch (l : ℕ) (z n : ℝ) := match l with | 0 => 1 | 1 => z | 2 => 2*z^2-n | 3 => 4*z^3-3*z*n | _ => 8*z^4-8*z^2*n+n^2
def evl (x y z : Space) : List (ℕ × ℕ × ℕ × ℕ × ℕ × ℕ × ℕ) → ℝ
  | [] => 0
  | (c,a,b,d,e,f,g) :: l => ((c:ℝ)-5000)*(tt x^a*tt y^b*tt z^d*pp y z^e*pp x z^f*pp x y^g) + evl x y z l
lemma It_eq (p a b c d L) {x y z m} (h : fa p = a ∧ ma p = b ∧ fb p = c ∧ mb p = d)
    (l : (List.range (mn p)).map (fun s => let t := mt p s; (t/16777216, te t 0, te t 1, te t 2, te t 3, te t 4, te t 5)) = L) (e : evl x y z L = m) :
    It p x y z = ∑ r ∈ range (rk a), m * (Po b a r x y z * Po d c r x y z) := by
  obtain ⟨rfl, rfl, rfl, rfl⟩ := h
  --> ⊢ It p x y z = ∑ r ∈ range (rk (fa p)), m * (Po (ma p) (fa p) r x y z * Po (mb p) (fb p) r x y z)
  rw [← mul_sum, It, ← e, ← l]; refine congrArg (· * _) ?_
  --> ⊢ ∑ s ∈ range (mn p), tc (mt p s) * mon (te (mt p s)) x y z = evl x y z (List.map (fun s => let t := mt p s; (t / 16777216, te t 0, te t 1, te t 2, te t 3, te t 4, te t 5)) (List.range (mn p)))
  change ((List.range (mn p)).map _).sum = _
  --> ⊢ (List.map (fun s => …) (List.range (mn p))).sum = …
  generalize List.range (mn p) = q
  --> q : List ℕ  ⊢ (List.map … q).sum = evl x y z (List.map … q)
  induction q with
  --> ⊢ (List.map … []).sum = evl x y z (List.map … [])
  | nil => rfl
  --> ih : (List.map (fun s => tc (mt p s) * mon (te (mt p s)) x y z) q).sum = evl x y z (List.map (fun s => let t := mt p s; (t / 16777216, te t 0, te t 1, te t 2, te t 3, te t 4, te t 5)) q)
  --> ⊢ (List.map … (a :: q)).sum = evl x y z (List.map … (a :: q))
  | cons a q ih => rw [List.map_cons, List.sum_cons, ih]; /-> ⊢ tc (mt p a) * mon (te (mt p a)) x y z + evl x y z (List.map … q) = evl x y z (List.map (fun s => let t := mt p s; (t / 16777216, te t 0, te t 1, te t 2, te t 3, te t 4, te t 5)) (a :: q)) -/ rfl
lemma it0 (x y z) : It 0 x y z = ∑ r ∈ range (rk 0), (1) * (Po 0 0 r x y z * Po 0 0 r x y z) :=
  It_eq 0 0 0 0 0 [(5001, 0, 0, 0, 0, 0, 0)] ⟨rfl, rfl, rfl, rfl⟩ (by rfl) (by simp only [evl, Ch, Nat.cast_ofNat]; /-> ⊢ (5001 - 5000) * (tt x ^ 0 * tt y ^ 0 * tt z ^ 0 * pp y z ^ 0 * pp x z ^ 0 * pp x y ^ 0) + 0 = 1 -/ ring)
lemma it1 (x y z) : It 1 x y z = ∑ r ∈ range (rk 1), ((1-tt x^2)) * (Po 0 1 r x y z * Po 0 1 r x y z) :=
  It_eq 1 1 0 1 0 [(4999, 2, 0, 0, 0, 0, 0), (5001, 0, 0, 0, 0, 0, 0)] ⟨rfl, rfl, rfl, rfl⟩ (by rfl) (by simp only [evl, Ch, Nat.cast_ofNat]; /-> ⊢ (4999 - 5000) * (tt x ^ 2 * tt y ^ 0 * tt z ^ 0 * pp y z ^ 0 * pp x z ^ 0 * pp x y ^ 0) + ((5001 - 5000) * (tt x ^ 0 * tt y ^ 0 * tt z ^ 0 * pp y z ^ 0 * pp x z ^ 0 * pp x y ^ 0) + 0) = 1 - tt x ^ 2 -/ ring)
lemma it2 (x y z) : It 2 x y z = ∑ r ∈ range (rk 2), ((1-tt y^2)) * (Po 0 2 r x y z * Po 0 2 r x y z) :=
  It_eq 2 2 0 2 0 [(4999, 0, 2, 0, 0, 0, 0), (5001, 0, 0, 0, 0, 0, 0)] ⟨rfl, rfl, rfl, rfl⟩ (by rfl) (by simp only [evl, Ch, Nat.cast_ofNat]; /-> ⊢ (4999 - 5000) * (tt x ^ 0 * tt y ^ 2 * tt z ^ 0 * pp y z ^ 0 * pp x z ^ 0 * pp x y ^ 0) + ((5001 - 5000) * (tt x ^ 0 * tt y ^ 0 * tt z ^ 0 * pp y z ^ 0 * pp x z ^ 0 * pp x y ^ 0) + 0) = 1 - tt y ^ 2 -/ ring)
lemma it3 (x y z) : It 3 x y z = ∑ r ∈ range (rk 3), ((1-tt z^2)) * (Po 0 3 r x y z * Po 0 3 r x y z) := …  -- left out, as it's much like another proof
lemma it4 (x y z) : It 4 x y z = ∑ r ∈ range (rk 1), (2*pp x y) * (Po 0 1 r x y z * Po 0 2 r x y z) := …  -- left out, as it's much like another proof
lemma it5 (x y z) : It 5 x y z = ∑ r ∈ range (rk 1), (2*pp x z) * (Po 0 1 r x y z * Po 0 3 r x y z) := …  -- left out, as it's much like another proof
lemma it6 (x y z) : It 6 x y z = ∑ r ∈ range (rk 2), (2*pp y z) * (Po 0 2 r x y z * Po 0 3 r x y z) := …  -- left out, as it's much like another proof
lemma it7 (x y z) : It 7 x y z = ∑ r ∈ range (rk 4), (((1-tt x^2)*(1-tt y^2)-pp x y^2)) * (Po 0 4 r x y z * Po 0 4 r x y z) :=
  It_eq 7 4 0 4 0 [(5001, 2, 2, 0, 0, 0, 0), (4999, 2, 0, 0, 0, 0, 0), (4999, 0, 2, 0, 0, 0, 0), (4999, 0, 0, 0, 0, 0, 2), (5001, 0, 0, 0, 0, 0, 0)] ⟨rfl, rfl, rfl, rfl⟩ (by rfl) (by simp only [evl, Ch, Nat.cast_ofNat]; ring)
lemma it8 (x y z) : It 8 x y z = ∑ r ∈ range (rk 10), (2*(1+tt x)*(1+tt y)) * (Po 0 10 r x y z * Po 0 11 r x y z) :=
  It_eq 8 10 0 11 0 [(5002, 1, 1, 0, 0, 0, 0), (5002, 1, 0, 0, 0, 0, 0), (5002, 0, 1, 0, 0, 0, 0), (5002, 0, 0, 0, 0, 0, 0)] ⟨rfl, rfl, rfl, rfl⟩ (by rfl) (by simp only [evl, Ch, Nat.cast_ofNat]; /-> ⊢ (5002 - 5000) * (tt x ^ 1 * tt y ^ 1 * tt z ^ 0 * pp y z ^ 0 * pp x z ^ 0 * pp x y ^ 0) + ((5002 - 5000) * (tt x ^ 1 * tt y ^ 0 * tt z ^ 0 * pp y z ^ 0 * pp x z ^ 0 * pp x y ^ 0) + ((5002 - 5000) * (tt x ^ 0 * tt y ^ 1 * tt z ^ 0 * pp y z ^ 0 * pp x z ^ 0 * pp x y ^ 0) + ((5002 - 5000) * (tt x ^ 0 * tt y ^ 0 * tt z ^ 0 * pp y z ^ 0 * pp x z ^ 0 * pp x y ^ 0) + 0))) = 2 * (1 + tt x) * (1 + tt y) -/ ring)
lemma it9 (x y z) : It 9 x y z = ∑ r ∈ range (rk 15), (2*(1-tt x)) * (Po 5 15 r x y z * Po 0 16 r x y z) := …  -- left out, as it's much like another proof
lemma it10 (x y z) : It 10 x y z = ∑ r ∈ range (rk 16), ((1-tt x^2)) * (Po 0 16 r x y z * Po 0 16 r x y z) := …  -- left out, as it's much like another proof
lemma it11 (x y z) : It 11 x y z = ∑ r ∈ range (rk 13), ((1-tt x^2)-3*(1+tt x)) * (Po 1 13 r x y z * Po 5 12 r x y z) := …  -- left out, as it's much like another proof
lemma it12 (x y z) : It 12 x y z = ∑ r ∈ range (rk 13), ((1+tt x)*(1-tt x^2)) * (Po 3 13 r x y z * Po 5 12 r x y z) := …  -- left out, as it's much like another proof
lemma it13 (x y z) : It 13 x y z = ∑ r ∈ range (rk 13), (-(1+tt x)*tt x*pp x y) * (Po 4 13 r x y z * Po 5 12 r x y z) :=
  It_eq 13 13 4 12 5 [(4999, 2, 0, 0, 0, 0, 1), (4999, 1, 0, 0, 0, 0, 1)] ⟨rfl, rfl, rfl, rfl⟩ (by rfl) (by simp only [evl, Ch, Nat.cast_ofNat]; /-> ⊢ (4999 - 5000) * (tt x ^ 2 * tt y ^ 0 * tt z ^ 0 * pp y z ^ 0 * pp x z ^ 0 * pp x y ^ 1) + ((4999 - 5000) * (tt x ^ 1 * tt y ^ 0 * tt z ^ 0 * pp y z ^ 0 * pp x z ^ 0 * pp x y ^ 1) + 0) = -(1 + tt x) * tt x * pp x y -/ ring)

-- Left out here: 10 repetitive declarations (it14, it15, it16, …, it23).
lemma it24 (x y z) : It 24 x y z = ∑ r ∈ range (rk 17), (10*Ch 0 ((1-tt x^2)*pp y z-pp x y*pp x z) (((1-tt x^2)*(1-tt y^2)-pp x y^2)*((1-tt x^2)*(1-tt z^2)-pp x z^2))) * (Po 1 17 r x y z * Po 2 17 r x y z) :=
  It_eq 24 17 1 17 2 [(5010, 0, 0, 0, 0, 0, 0)] ⟨rfl, rfl, rfl, rfl⟩ (by rfl) (by simp only [evl, Ch, Nat.cast_ofNat]; /-> ⊢ (5010 - 5000) * (tt x ^ 0 * tt y ^ 0 * tt z ^ 0 * pp y z ^ 0 * pp x z ^ 0 * pp x y ^ 0) + 0 = 10 * 1 -/ ring)

-- Left out here: 15 repetitive declarations (it25, it26, it27, …, it39).
def Good (p t : ℕ) := ∀ a < fn (fa p), ∀ b < fn (fb p), ix p t a b < NU ∧ iv p t a (ix p t a b) = b ∧ ∀ k < 6, ex (ix p t a b) k = te t k+me (ma p) (fa p) a k+me (mb p) (fb p) b k
lemma It_c {p} (h : ∀ s < mn p, Good p (mt p s)) (x y z) : It p x y z = ∑ j ∈ range NU, citem p j * mon (ex j) x y z := by
  simp only [It, citem, sum_mul]; rw [sum_comm]; refine sum_congr rfl fun s l => ?_
  --> s : ℕ;  l : s ∈ range (mn p)
  --> ⊢ tc (mt p s) * mon (te (mt p s)) x y z * ∑ r ∈ range (rk (fa p)), Po (ma p) (fa p) r x y z * Po (mb p) (fb p) r x y z = ∑ x_1 ∈ range NU, cterm p (mt p s) x_1 * mon (ex x_1) x y z
  specialize h s (mem_range.1 l); generalize mt p s = t at h
  --> t : ℕ;  h : Good p t
  --> ⊢ tc t * mon (te t) x y z * … = ∑ x_1 ∈ range NU, cterm p t x_1 * mon (ex x_1) x y z
  simp only [Po, sum_mul_sum]; simp only [cterm, mul_sum, sum_mul]
  --> ⊢ ∑ x_1 ∈ range (rk (fa p)), ∑ x_2 ∈ range (fn (fa p)), ∑ i ∈ range (fn (fb p)), tc t * mon (te t) x y z * (↑(mw (ma p) (fa p) x_2) * fc (fa p) x_2 x_1 * mon (me (ma p) (fa p) x_2) x y z * (↑(mw (mb p) (fb p) i) * fc (fb p) i x_1 * mon (me (mb p) (fb p) i) x y z)) = ∑ x_1 ∈ range NU, ∑ i ∈ range (fn (fa p)), tc t * pick p t i x_1 (iv p t i x_1) * mon (ex x_1) x y z
  rw [sum_comm, sum_comm (s := range NU)]; refine sum_congr rfl fun a la => ?_
  --> a : ℕ;  la : a ∈ range (fn (fa p))
  --> ⊢ ∑ x_1 ∈ range (rk (fa p)), ∑ i ∈ range (fn (fb p)), tc t * mon (te t) x y z * (↑(mw (ma p) (fa p) a) * fc (fa p) a x_1 * mon (me (ma p) (fa p) a) x y z * …) = ∑ x_1 ∈ range NU, tc t * pick p t a x_1 (iv p t a x_1) * mon (ex x_1) x y z
  rw [sum_comm]; rw [mem_range] at la
  --> la : a < fn (fa p)
  --> ⊢ ∑ y_1 ∈ range (fn (fb p)), ∑ x_1 ∈ range (rk (fa p)), tc t * mon (te t) x y z * (… * (↑(mw (mb p) (fb p) y_1) * fc (fb p) y_1 x_1 * mon (me (mb p) (fb p) y_1) x y z)) = …
  have H b (l : b ∈ range (fn (fb p))) := h a la b (mem_range.1 l)
  --> H : ∀ b ∈ range (fn (fb p)), ix p t a b < NU ∧ iv p t a (ix p t a b) = b ∧ ∀ k < 6, ex (ix p t a b) k = te t k + me (ma p) (fa p) a k + me (mb p) (fb p) b k
  refine sum_of_injOn (ix p t a) (fun b l c m e => by rw [← (H b l).2.1, e, (H c m).2.1]) (fun b l => mem_range.2 (H b l).1) (fun j _ n => ?_) fun b l => ?_
  --> j : ℕ;  x✝ : j ∈ range NU;  n : j ∉ ix p t a '' ↑(range (fn (fb p)))
  --> ⊢ tc t * pick p t a j (iv p t a j) * mon (ex j) x y z = 0
  · rw [pick, if_neg fun e => n ⟨_, mem_range.2 e.1, e.2⟩]; /-> ⊢ tc t * 0 * mon (ex j) x y z = 0 -/ simp
  --> b : ℕ;  l : b ∈ range (fn (fb p))
  --> ⊢ ∑ x_1 ∈ range (rk (fa p)), tc t * mon (te t) x y z * (… * (↑(mw (mb p) (fb p) b) * fc (fb p) b x_1 * mon (me (mb p) (fb p) b) x y z)) = tc t * pick p t a (ix p t a b) (iv p t a (ix p t a b)) * mon (ex (ix p t a b)) x y z
  · obtain ⟨-, e, f⟩ := H b l
    --> e : iv p t a (ix p t a b) = b
    --> f : ∀ k < 6, ex (ix p t a b) k = te t k + me (ma p) (fa p) a k + me (mb p) (fb p) b k
    rw [e, pick, if_pos ⟨mem_range.1 l, rfl⟩, gram, if_pos ⟨la, mem_range.1 l⟩]
    --> ⊢ … = tc t * (↑(mw (ma p) (fa p) a * mw (mb p) (fb p) b) * ∑ r ∈ range (rk (fa p)), fc (fa p) a r * fc (fb p) b r) * mon (ex (ix p t a b)) x y z
    simp only [mul_sum, sum_mul]; refine sum_congr rfl fun r _ => ?_
    --> r : ℕ;  x✝ : r ∈ range (rk (fa p))
    --> ⊢ tc t * mon (te t) x y z * (↑(mw (ma p) (fa p) a) * fc (fa p) a r * mon (me (ma p) (fa p) a) x y z * (↑(mw (mb p) (fb p) b) * fc (fb p) b r * mon (me (mb p) (fb p) b) x y z)) = tc t * (… * (fc (fa p) a r * fc (fb p) b r)) * mon (ex (ix p t a b)) x y z
    simp (disch := omega) only [mon, f]; push_cast; ring
lemma mon_b (e x y z) : |mon e x y z| ≤ 1 := by
  simp only [mon, abs_mul, abs_pow]
  --> ⊢ |tt x| ^ e 0 * |tt y| ^ e 1 * |tt z| ^ e 2 * |pp y z| ^ e 3 * |pp x z| ^ e 4 * |pp x y| ^ e 5 ≤ 1
  iterate 5 refine mul_le_one₀ ?_ (by positivity) (pow_le_one₀ (abs_nonneg _) (by first | apply pp_b | apply tt_b))
  --> ⊢ |tt x| ^ e 0 ≤ 1
  exact pow_le_one₀ (abs_nonneg _) (tt_b _)
lemma res_b (h : ∀ k < 6, ex 0 k = 0) {n} (p : 0 < n) (c : ℕ → ℝ) (x y z) : ∑ j ∈ range n, c j * mon (ex j) x y z ≤ c 0 + ∑ j ∈ range (n-1), |c (j+1)| := by
  obtain ⟨n, rfl⟩ := Nat.exists_eq_add_one.2 p
  --> p : 0 < n + 1
  --> ⊢ ∑ j ∈ range (n + 1), c j * mon (ex j) x y z ≤ c 0 + ∑ j ∈ range (n + 1 - 1), |c (j + 1)|
  rw [sum_range_succ', add_comm]
  --> ⊢ c 0 * mon (ex 0) x y z + ∑ k ∈ range n, c (k + 1) * mon (ex (k + 1)) x y z ≤ …
  refine add_le_add (by simp [mon, h]) (sum_le_sum fun j _ => (le_abs_self _).trans ?_)
  --> j : ℕ;  x✝ : j ∈ range n  ⊢ |c (j + 1) * mon (ex (j + 1)) x y z| ≤ |c (j + 1)|
  rw [abs_mul]; /-> ⊢ |c (j + 1)| * |mon (ex (j + 1)) x y z| ≤ |c (j + 1)| -/ exact mul_le_of_le_one_right (abs_nonneg _) (mon_b ..)
def Pq (f r : ℕ) (x y : Space) := ∑ a ∈ range (fn f), fc f a r * (tt x^fe f a 0 * tt y^fe f a 1 * pp x y^fe f a 5)
def Pc (f r : ℕ) := ∑ a ∈ range (fn f), fc f a r
lemma Po1 (f r x y z) : Po 1 f r x y z = Pq f r x y := by simp [Po, Pq, mon, me, mw]
lemma Po2 (f r x y z) : Po 2 f r x y z = Pq f r x z := by simp [Po, Pq, mon, me, mw]
lemma Po5 (f r x y z) : Po 5 f r x y z = Pc f r := by simp [Po, Pc, mon, me, mw]
lemma Pq_d (f r x y z k) : HasDerivAt (fun s => Pq f r (ln x k s) y) (Po 3 f r x y z * (-(1+tt x)*XX x k/20) + Po 4 f r x y z * (((1+tt x)*XX y k-pp x y*XX x k)/20)) 0 := by
  simp only [Po, Pq, sum_mul, ← sum_add_distrib]
  --> ⊢ HasDerivAt (fun s => ∑ x_1 ∈ range (fn f), fc f x_1 r * (tt (ln x k s) ^ fe f x_1 0 * tt y ^ fe f x_1 1 * pp (ln x k s) y ^ fe f x_1 5)) (∑ x_1 ∈ range (fn f), (↑(mw 3 f x_1) * fc f x_1 r * mon (me 3 f x_1) x y z * (-(1 + tt x) * XX x k / 20) + ↑(mw 4 f x_1) * fc f x_1 r * mon (me 4 f x_1) x y z * …)) 0
  refine .fun_sum fun a _ => (((((tt_d x k).fun_pow _).mul_const _).fun_mul ((pp_d x y k).fun_pow _)).const_mul _).congr_deriv ?_
  --> a : ℕ;  x✝ : a ∈ range (fn f)
  --> ⊢ fc f a r * (↑(fe f a 0) * tt (ln x k 0) ^ (fe f a 0 - 1) * (-(1 + tt x) * XX x k / 20) * tt y ^ fe f a 1 * pp (ln x k 0) y ^ fe f a 5 + tt (ln x k 0) ^ fe f a 0 * tt y ^ fe f a 1 * (↑(fe f a 5) * pp (ln x k 0) y ^ (fe f a 5 - 1) * …)) = ↑(mw 3 f a) * fc f a r * mon (me 3 f a) x y z * (-(1 + tt x) * XX x k / 20) + ↑(mw 4 f a) * fc f a r * mon (me 4 f a) x y z * (((1 + tt x) * XX y k - pp x y * XX x k) / 20)
  simp [mon, me, mw]; /-> ⊢ fc f a r * (↑(fe f a 0) * tt x ^ (fe f a 0 - 1) * ((-tt x + -1) * XX x k / 20) * tt y ^ fe f a 1 * pp x y ^ fe f a 5 + tt x ^ fe f a 0 * tt y ^ fe f a 1 * (↑(fe f a 5) * pp x y ^ (fe f a 5 - 1) * …)) = ↑(fe f a 0) * fc f a r * (tt x ^ (fe f a 0 - 1) * tt y ^ fe f a 1 * pp x y ^ fe f a 5) * ((-tt x + -1) * XX x k / 20) + ↑(fe f a 5) * fc f a r * (tt x ^ fe f a 0 * tt y ^ fe f a 1 * pp x y ^ (fe f a 5 - 1)) * … -/ ring
def ff (r : ℕ) (x y : Space) (k : Fin 3) := Pq 13 r x y*XX x k+Pq 14 r x y*XX y k
def df (r x y k) := deriv (fun s => ff r (ln x k s) y k) 0
def FF (r : ℕ) (i : Fin 12) (k : Fin 3) (x : Cf) := ∑ j ∈ univ.erase i, ff r (x i) (x j) k
lemma FF_c (r i k) : ContDiff ℝ (⊤:ℕ∞) (FF r i k) := by unfold FF ff Pq pp XX; fun_prop
lemma FF_d (r i k x) : fderiv ℝ (FF r i k) x (ee i k) = ∑ j ∈ univ.erase i, df r (x i) (x j) k := by
  refine fd_line (FF_c r i k) (.fun_sum fun j h => ?_)
  --> j : Fin 12;  h : j ∈ univ.erase i
  --> ⊢ HasDerivAt (fun t => ff r ((x + t • ee i k) i) ((x + t • ee i k) j) k) (df r (x i) (x j) k) 0
  have a (t : ℝ) : (x+t • ee i k) i = ln (x i) k t := by simp [ee, ln]
  have b (t : ℝ) : (x+t • ee i k) j = x j := by simp [ee, ne_of_mem_erase h]
  simp only [a, b]
  --> ⊢ HasDerivAt (fun t => ff r (ln (x i) k t) (x j) k) (df r (x i) (x j) k) 0
  exact (((Pq_d 13 r (x i) (x j) 0 k).fun_mul (XX_d (x i) k k)).fun_add ((Pq_d 14 r (x i) (x j) 0 k).mul_const (XX (x j) k))).differentiableAt.hasDerivAt
lemma kin_e (a : rk 13 = rk 12) (b : rk 14 = rk 12) (x y z) : ∑ p ∈ range 12, It (11+p) x y z = ∑ r ∈ range (rk 12), ∑ k, (-(20*Pc 12 r)*df r x y k + (ff r x y k^2+10*(ff r x y k*ff r x z k))) := by
  simp only [sum_range_succ, sum_range_zero, zero_add, Nat.reduceAdd, it11, it12, it13, it14, it15, it16, it17, it18, it19, it20, it21, it22, a, b, ← sum_add_distrib]
  refine sum_congr rfl fun r _ => ?_
  --> r : ℕ;  x✝ : r ∈ range (rk 12)  ⊢ (long)
  have d k : df r x y k = _ := (((Pq_d 13 r x y z k).fun_mul (XX_d x k k)).fun_add ((Pq_d 14 r x y z k).mul_const (XX y k))).deriv
  --> d : ∀ (k : Fin 3), df r x y k = (Po 3 13 r x y z * (-(1 + tt x) * XX x k / 20) + Po 4 13 r x y z * (((1 + tt x) * XX y k - pp x y * XX x k) / 20)) * XX (ln x k 0) k + Pq 13 r (ln x k 0) y * ((((1 + tt x) * if k = k then 1 else 0) - XX x k * XX x k) / 20) + (Po 3 14 r x y z * (-(1 + tt x) * XX x k / 20) + Po 4 14 r x y z * (((1 + tt x) * XX y k - pp x y * XX x k) / 20)) * XX y k
  --> ⊢ (long)
  have e := pp_s x
  --> e : 1 - tt x ^ 2 = pp x x  ⊢ (long)
  simp only [d, ff, Po1, Po2, Po5, pp_s, Fin.sum_univ_three, ln0, if_true]
  linear_combination (norm := (unfold pp; ring)) (pp x y*Po 4 13 r x y z*Pc 12 r)*e
lemma ker_n (l f) (h : l < 5) {A B : Space → Space → Space → ℝ} (a : ∀ x y z, A x y z = ∑ r ∈ range (rk f), ((1-tt x^2)*(1-tt y^2)-pp x y^2)^l * (Po 1 f r x y z*Po 1 f r x y z))
    (b : ∀ x y z, B x y z = ∑ r ∈ range (rk f), 10*Ch l ((1-tt x^2)*pp y z-pp x y*pp x z) (((1-tt x^2)*(1-tt y^2)-pp x y^2)*((1-tt x^2)*(1-tt z^2)-pp x z^2)) * (Po 1 f r x y z*Po 2 f r x y z)) (x : Cf) :
    0 ≤ Av (fun i j k => A (x i) (x j) (x k)) + Av (fun i j k => B (x i) (x j) (x k)) := by
  choose Z hZ using frame
  --> Z : Space → Space → ℂ
  --> hZ : ∀ (x y z : Space), pp x x * pp y z - pp x y * pp x z = (Z x y).re * (Z x z).re + (Z x y).im * (Z x z).im
  rw [← Av_add]; simp only [a, b, ← sum_add_distrib, Av_sum, pp_s, Po1, Po2]
  --> ⊢ 0 ≤ ∑ r ∈ range (rk f), Av fun i j k => (pp (x i) (x i) * pp (x j) (x j) - pp (x i) (x j) ^ 2) ^ l * (Pq f r (x i) (x j) * Pq f r (x i) (x j)) + 10 * Ch l (pp (x i) (x i) * pp (x j) (x k) - pp (x i) (x j) * pp (x i) (x k)) ((pp (x i) (x i) * pp (x j) (x j) - pp (x i) (x j) ^ 2) * (pp (x i) (x i) * pp (x k) (x k) - pp (x i) (x k) ^ 2)) * (Pq f r (x i) (x j) * Pq f r (x i) (x k))
  refine sum_nonneg fun r _ => ?_
  --> r : ℕ;  x✝ : r ∈ range (rk f)
  --> ⊢ 0 ≤ Av fun i j k => (pp (x i) (x i) * pp (x j) (x j) - pp (x i) (x j) ^ 2) ^ l * (Pq f r (x i) (x j) * Pq f r (x i) (x j)) + 10 * Ch l (pp (x i) (x i) * pp (x j) (x k) - pp (x i) (x j) * pp (x i) (x k)) ((pp (x i) (x i) * pp (x j) (x j) - pp (x i) (x j) ^ 2) * (pp (x i) (x i) * pp (x k) (x k) - pp (x i) (x k) ^ 2)) * (Pq f r (x i) (x j) * Pq f r (x i) (x k))
  have n u : 0 ≤ Av fun i j k => (u : Fin 12 → Fin 12 → ℝ) i j^2+10*(u i j*u i k) := by rw [Av_k]; /-> ⊢ 0 ≤ 10 * ∑ i, (∑ j ∈ univ.erase i, u i j) ^ 2 -/ positivity
  refine (add_nonneg (n fun i j => Pq f r (x i) (x j)*(Z (x i) (x j)^l).re) (n fun i j => Pq f r (x i) (x j)*(Z (x i) (x j)^l).im)).trans ?_
  --> ⊢ ((Av fun i j k => (Pq f r (x i) (x j) * (Z (x i) (x j) ^ l).re) ^ 2 + 10 * (Pq f r (x i) (x j) * (Z (x i) (x j) ^ l).re * (Pq f r (x i) (x k) * (Z (x i) (x k) ^ l).re))) + Av fun i j k => (Pq f r (x i) (x j) * (Z (x i) (x j) ^ l).im) ^ 2 + 10 * (Pq f r (x i) (x j) * (Z (x i) (x j) ^ l).im * (Pq f r (x i) (x k) * (Z (x i) (x k) ^ l).im))) ≤ …
  rw [← Av_add]; refine Av_le fun i j k _ => le_of_eq ?_
  --> i j k : Fin 12;  x✝ : j ≠ i  ⊢ (long)
  simp only [sq, hZ]
  interval_cases l <;> simp only [Ch, pow_succ, pow_zero, one_mul, Complex.mul_re, Complex.mul_im, Complex.one_re, Complex.one_im] <;> ring
lemma v_n (x y z) (a b c : ℝ) : 0 ≤ pp x x*(a*a)+pp y y*(b*b)+pp z z*(c*c)+2*pp x y*(a*b)+2*pp x z*(a*c)+2*pp y z*(b*c) := by
  have h k := sq_nonneg (a*XX x k+b*XX y k+c*XX z k)
  --> h : ∀ (k : Fin 3), 0 ≤ (a * XX x k + b * XX y k + c * XX z k) ^ 2
  unfold pp; /-> ⊢ 0 ≤ (XX x 0 * XX x 0 + XX x 1 * XX x 1 + XX x 2 * XX x 2) * (a * a) + (XX y 0 * XX y 0 + XX y 1 * XX y 1 + XX y 2 * XX y 2) * (b * b) + (XX z 0 * XX z 0 + XX z 1 * XX z 1 + XX z 2 * XX z 2) * (c * c) + 2 * (XX x 0 * XX y 0 + XX x 1 * XX y 1 + XX x 2 * XX y 2) * (a * b) + 2 * (XX x 0 * XX z 0 + XX x 1 * XX z 1 + XX x 2 * XX z 2) * (a * c) + 2 * (XX y 0 * XX z 0 + XX y 1 * XX z 1 + XX y 2 * XX z 2) * (b * c) -/ linarith [h 0, h 1, h 2]
theorem lower (F : Facts) : ∀ f, Sy.IsState f → ELO ≤ Sy.energy f := by
  have F := F.1
  try simp only [and_assoc] at F
  obtain ⟨hg, hc, h0, nc, nu, r2, r3, r7, r11, r13, r14, r16, hk, ht, hB, hA⟩ := F
  --> hg : ∀ p < 40, ∀ s < mn p, ∀ a < fn (fa p), ∀ b < fn (fb p), ix p (mt p s) a b < NU ∧ iv p (mt p s) a (ix p (mt p s) a b) = b ∧ ∀ k < 6, ex (ix p (mt p s) a b) k = te (mt p s) k + me (ma p) (fa p) a k + me (mb p) (fb p) b k
  --> h0 : ∀ k < 6, ex 0 k = 0;  nc : 0 < NC;  nu : 0 < NU;  r2 : rk 2 = rk 1;  r3 : rk 3 = rk 1
  --> r7 : rk 7 = rk 6;  r11 : rk 11 = rk 10;  r13 : rk 13 = rk 12;  r14 : rk 14 = rk 12
  --> r16 : rk 16 = rk 15;  hk : ∑ r ∈ range (rk 12), (∑ a ∈ range (fn 12), fc 12 a r) ^ 2 ≤ 1 / 800
  --> ht : ∑ r ∈ range (rk 15), (∑ a ∈ range (fn 15), fc 15 a r) ^ 2 ≤ 23e-3 ^ 2 * 200 / 11
  --> hB : resB 0 + ∑ j ∈ range (NU - 1), |resB (j + 1)| ≤ 1 / 40
  --> hA : ELO ≤ -132 * (resC 0 + ∑ c ∈ range (NC - 1), |resC (c + 1)|)
  have ic p (l : p < 40) := It_c (hg p l)
  --> ic : ∀ p < 40, ∀ (x y z : Space), It p x y z = ∑ j ∈ range NU, citem p j * mon (ex j) x y z
  have cou x y z (n : x ≠ y) : 0 ≤ It 8 x y z + 1/2*(1/‖x-y‖) := by
    have e : ∑ p ∈ range 7, It (33+p) x y z ≤ 1/40 := by
      refine le_trans (le_of_eq ?_) ((res_b h0 nu resB x y z).trans hB)
      --> ⊢ ∑ p ∈ range 7, It (33 + p) x y z = ∑ j ∈ range NU, resB j * mon (ex j) x y z
      simp only [resB, sum_mul]; rw [sum_comm]; /-> ⊢ ∑ p ∈ range 7, It (33 + p) x y z = ∑ y_1 ∈ range 7, ∑ x_1 ∈ range NU, citem (33 + y_1) x_1 * mon (ex x_1) x y z -/ exact sum_congr rfl fun p l => ic _ (by simp at l; omega) x y z
    simp only [sum_range_succ, sum_range_zero, Nat.reduceAdd] at e
    --> e : 0 + It 33 x y z + It 34 x y z + It 35 x y z + It 36 x y z + It 37 x y z + It 38 x y z + It 39 x y z ≤ 1 / 40
    have a : 0 ≤ It 33 x y z := by rw [it33]; simp only [← sq]; /-> ⊢ 0 ≤ ∑ x_1 ∈ range (rk 5), 1 * Po 0 5 x_1 x y z ^ 2 -/ positivity
    have b : 0 ≤ It 34 x y z+It 35 x y z+It 36 x y z := by
      simp only [it34, it35, it36, r7, ← sum_add_distrib, pp_s]; /-> ⊢ 0 ≤ ∑ x_1 ∈ range (rk 6), (pp x x * (Po 0 6 x_1 x y z * Po 0 6 x_1 x y z) + pp y y * (Po 0 7 x_1 x y z * Po 0 7 x_1 x y z) + 2 * pp x y * (Po 0 6 x_1 x y z * Po 0 7 x_1 x y z)) -/ exact sum_nonneg fun r _ => by simpa using v_n x y z _ _ 0
    have c : 0 ≤ It 37 x y z := by simp only [it37, pp_s]; /-> ⊢ 0 ≤ ∑ x_1 ∈ range (rk 8), (pp x x * pp y y - pp x y ^ 2) * (Po 0 8 x_1 x y z * Po 0 8 x_1 x y z) -/ exact sum_nonneg fun r _ => mul_nonneg (pp_n x y) (mul_self_nonneg _)
    have d : 0 ≤ It 38 x y z+It 39 x y z+‖x-y‖/20*It 8 x y z := by
      simp only [it38, it39, it8, r11, mul_sum, ← sum_add_distrib, dist_e]
      --> ⊢ 0 ≤ ∑ x_1 ∈ range (rk 10), (1 * (Po 0 10 x_1 x y z * Po 0 10 x_1 x y z) + 2 * (1 + tt x) * (1 + tt y) * ((1 + tt x) * (1 + tt y) * ‖x - y‖ ^ 2 / 800) * (Po 0 11 x_1 x y z * Po 0 11 x_1 x y z) + ‖x - y‖ / 20 * (2 * (1 + tt x) * (1 + tt y) * (Po 0 10 x_1 x y z * Po 0 11 x_1 x y z)))
      exact sum_nonneg fun r _ => (sq_nonneg (Po 0 10 r x y z+(1+tt x)*(1+tt y)*‖x-y‖/20*Po 0 11 r x y z)).trans_eq (by ring)
    have : 0 < ‖x-y‖ := norm_sub_pos_iff.2 n
    field_simp; /-> ⊢ 0 * 2 * ‖x - y‖ ≤ It 8 x y z * 2 * ‖x - y‖ + 1 -/ linarith
  have tr (x y z : Space) : 0 ≤ It 9 x y z+It 10 x y z+(∑ k, (0.023*x k)^2/2)/11 := by
    have p : 0 ≤ (x 0^2+x 1^2+x 2^2)/400 := by positivity
    have d : 0 ≤ It 9 x y z+It 10 x y z+(x 0^2+x 1^2+x 2^2)/400*∑ r ∈ range (rk 15), Pc 15 r^2 := by
      simp only [it9, it10, r16, mul_sum, ← sum_add_distrib, Po5]
      --> ⊢ 0 ≤ ∑ x_1 ∈ range (rk 15), (2 * (1 - tt x) * (Pc 15 x_1 * Po 0 16 x_1 x y z) + (1 - tt x ^ 2) * (Po 0 16 x_1 x y z * Po 0 16 x_1 x y z) + … * Pc 15 x_1 ^ 2)
      exact sum_nonneg fun r _ => (mul_nonneg p (sq_nonneg (Pc 15 r+(1+tt x)*Po 0 16 r x y z))).trans_eq (by linear_combination (2*Pc 15 r+(1+tt x)*Po 0 16 r x y z)*Po 0 16 r x y z/400*tt_r x)
    have := mul_le_mul_of_nonneg_left ht p
    --> this : (x.ofLp 0 ^ 2 + x.ofLp 1 ^ 2 + x.ofLp 2 ^ 2) / 400 * ∑ r ∈ range (rk 15), (∑ a ∈ range (fn 15), fc 15 a r) ^ 2 ≤ (x.ofLp 0 ^ 2 + x.ofLp 1 ^ 2 + x.ofLp 2 ^ 2) / 400 * (23e-3 ^ 2 * 200 / 11)
    unfold Pc at d; rw [Fin.sum_univ_three]; norm_num at this ⊢; /-> d : 0 ≤ It 9 x y z + It 10 x y z + … * ∑ r ∈ range (rk 15), (∑ a ∈ range (fn 15), fc 15 a r) ^ 2;  this : … ≤ … * (529 / 55000)  ⊢ 0 ≤ It 9 x y z + It 10 x y z + ((23 / 1000 * x.ofLp 0) ^ 2 / 2 + (23 / 1000 * x.ofLp 1) ^ 2 / 2 + (23 / 1000 * x.ofLp 2) ^ 2 / 2) / 11 -/ linarith
  have pw (x y z : Space) (n : x ≠ y) : 0 ≤ ∑ p ∈ range 11, It p x y z + (1/2*(1/‖x-y‖)+(∑ k, (0.023*x k)^2/2)/11) := by
    have a : 0 ≤ It 0 x y z := by rw [it0]; simp only [← sq]; /-> ⊢ 0 ≤ ∑ x_1 ∈ range (rk 0), 1 * Po 0 0 x_1 x y z ^ 2 -/ positivity
    have b : 0 ≤ It 1 x y z+It 2 x y z+It 3 x y z+It 4 x y z+It 5 x y z+It 6 x y z := by
      simp only [it1, it2, it3, it4, it5, it6, r2, r3, ← sum_add_distrib, pp_s]; /-> ⊢ 0 ≤ ∑ x_1 ∈ range (rk 1), (pp x x * (Po 0 1 x_1 x y z * Po 0 1 x_1 x y z) + pp y y * (Po 0 2 x_1 x y z * Po 0 2 x_1 x y z) + pp z z * (Po 0 3 x_1 x y z * Po 0 3 x_1 x y z) + 2 * pp x y * (Po 0 1 x_1 x y z * Po 0 2 x_1 x y z) + 2 * pp x z * (Po 0 1 x_1 x y z * Po 0 3 x_1 x y z) + 2 * pp y z * (Po 0 2 x_1 x y z * Po 0 3 x_1 x y z)) -/ exact sum_nonneg fun r _ => v_n ..
    have c : 0 ≤ It 7 x y z := by simp only [it7, pp_s]; /-> ⊢ 0 ≤ ∑ x_1 ∈ range (rk 4), (pp x x * pp y y - pp x y ^ 2) * (Po 0 4 x_1 x y z * Po 0 4 x_1 x y z) -/ exact sum_nonneg fun r _ => mul_nonneg (pp_n x y) (mul_self_nonneg _)
    simp only [sum_range_succ, sum_range_zero]; /-> ⊢ 0 ≤ 0 + It 0 x y z + It 1 x y z + It 2 x y z + It 3 x y z + It 4 x y z + It 5 x y z + It 6 x y z + It 7 x y z + It 8 x y z + It 9 x y z + It 10 x y z + (1 / 2 * (1 / ‖x - y‖) + (∑ x_1, (23e-3 * x.ofLp x_1) ^ 2 / 2) / 11) -/ linarith only [a, b, c, cou x y z n, tr x y z]
  refine barta (n := rk 12) (a := fun r => 20*Pc 12 r) FF_c (by simp only [mul_pow, ← mul_sum, Pc]; linarith only [hk]) fun x n => ?_
  --> x : Cf;  n : ∀ (i j : Fin 12), j ≠ i → x i ≠ x j
  --> ⊢ ELO ≤ Pot x + ∑ r ∈ range (rk 12), ∑ i, ∑ k, (20 * Pc 12 r * (fderiv ℝ (FF r i k) x) (ee i k) - FF r i k x ^ 2)
  let A (W : Space → Space → Space → ℝ) := Av fun i j k => W (x i) (x j) (x k)
  have sy j (l : j < NU) : A (mon (ex j)) = A (mon (ex (cl j))) := by
    simp only [A]
    --> ⊢ (Av fun i j_1 k => mon (ex j) (x i) (x j_1) (x k)) = Av fun i j_1 k => mon (ex (cl j)) (x i) (x j_1) (x k)
    rcases (hc j l).2 with h | h | h | h | h | h <;> [skip; rw [Av_23]; rw [Av_12]; rw [Av_12, Av_23]; rw [Av_23, Av_12]; rw [Av_12, Av_23, Av_12]] <;>
      (refine congrArg Av ?_; ext a b c; simp only [mon, h, pp_c (x b) (x a), pp_c (x c) (x a), pp_c (x c) (x b)]; try ring)
  have t : ∑ p ∈ range 33, A (It p) ≤ -10*ELO := by
    have u := Av_le fun i j k _ => res_b h0 nc resC (x i) (x j) (x k)
    --> u : (Av fun i j k => ∑ j_1 ∈ range NC, resC j_1 * mon (ex j_1) (x i) (x j) (x k)) ≤ Av fun i j k => resC 0 + ∑ j ∈ range (NC - 1), |resC (j + 1)|
    rw [Av_c, Av_sum] at u
    --> u : (∑ r ∈ range NC, Av fun i j k => resC r * mon (ex r) (x i) (x j) (x k)) ≤ 1320 * (resC 0 + …)
    refine le_trans (le_of_eq ?_) (u.trans (by linarith only [hA]))
    --> ⊢ ∑ p ∈ range 33, A (It p) = ∑ r ∈ range NC, Av fun i j k => resC r * mon (ex r) (x i) (x j) (x k)
    trans ∑ j ∈ range NU, resA j * A (mon (ex j))
    --> ⊢ ∑ p ∈ range 33, A (It p) = ∑ j ∈ range NU, resA j * A (mon (ex j))
    · simp only [resA, sum_mul]; rw [sum_comm]; refine sum_congr rfl fun p l => ?_
      --> p : ℕ;  l : p ∈ range 33  ⊢ A (It p) = ∑ x ∈ range NU, citem p x * A (mon (ex x))
      simp only [A, ic p (by simp at l; omega), Av_sum, Av_mul]
    --> ⊢ ∑ j ∈ range NU, resA j * A (mon (ex j)) = …
    · simp only [Av_mul]; simp only [resC, sum_mul]; rw [sum_comm]; refine sum_congr rfl fun j l => ?_
      --> j : ℕ;  l : j ∈ range NU
      --> ⊢ resA j * A (mon (ex j)) = ∑ x_1 ∈ range NC, (if cl j = x_1 then resA j else 0) * Av fun i j k => mon (ex x_1) (x i) (x j) (x k)
      rw [mem_range] at l; rw [sy j l]; /-> l : j < NU  ⊢ resA j * A (mon (ex (cl j))) = … -/ simp only [ite_mul, zero_mul, sum_ite_eq, mem_range, (hc j l).1, if_true, A]
  have a : 0 ≤ ∑ p ∈ range 11, A (It p) + 10*Pot x := by
    have u := Av_le fun i j k h => pw (x i) (x j) (x k) (n i j h)
    --> u : (Av fun i j k => 0) ≤ Av fun i j k => ∑ p ∈ range 11, It p (x i) (x j) (x k) + (1 / 2 * (1 / ‖x i - x j‖) + (∑ k, (23e-3 * (x i).ofLp k) ^ 2 / 2) / 11)
    rw [Av_c, Av_add, Av_sum, Av_p, mul_zero] at u
    --> u : 0 ≤ (∑ r ∈ range 11, Av fun i j k => It r (x i) (x j) (x k)) + 10 * ∑ i, ∑ j ∈ univ.erase i, …
    refine u.trans_eq (congrArg _ (congrArg _ ?_))
    --> ⊢ ∑ i, ∑ j ∈ univ.erase i, (1 / 2 * (1 / ‖x i - x j‖) + (∑ k, (23e-3 * (x i).ofLp k) ^ 2 / 2) / 11) = Pot x
    simp only [sum_add_distrib, ← mul_sum]; rw [offd _ fun i j => by rw [norm_sub_rev], Pot]
    --> ⊢ 1 / 2 * (2 * ∑ i, ∑ j < i, 1 / ‖x i - x j‖) + ∑ x_1, ∑ x_2 ∈ univ.erase x_1, (∑ x_3, (23e-3 * (x x_1).ofLp x_3) ^ 2 / 2) / 11 = ∑ i, ∑ j < i, 1 / ‖x i - x j‖ + ∑ i, ∑ k, (23e-3 * (x i).ofLp k) ^ 2 / 2
    simp only [sum_const, card_erase_of_mem (mem_univ _), card_univ, Fintype.card_fin, nsmul_eq_mul, ← mul_sum, ← sum_div]; norm_num; /-> ⊢ 1 / 2 * (2 * ∑ x_1, ∑ x_2 < x_1, ‖x x_1 - x x_2‖⁻¹) + 11 * ((∑ x_1, ∑ x_2, (23 / 1000 * (x x_1).ofLp x_2) ^ 2) / 2 / 11) = ∑ x_1, ∑ x_2 < x_1, ‖x x_1 - x x_2‖⁻¹ + (∑ x_1, ∑ x_2, (23 / 1000 * (x x_1).ofLp x_2) ^ 2) / 2 -/ ring
  have b : ∑ p ∈ range 12, A (It (11+p)) = -10*∑ r ∈ range (rk 12), ∑ i, ∑ k, (20*Pc 12 r*fderiv ℝ (FF r i k) x (ee i k)-FF r i k x^2) := by
    simp only [A]; rw [← Av_sum]; simp only [kin_e r13 r14]; rw [Av_sum, mul_sum]; refine sum_congr rfl fun r _ => ?_
    --> r : ℕ;  x✝ : r ∈ range (rk 12)
    --> ⊢ (Av fun i j k => ∑ k_1, (-(20 * Pc 12 r) * df r (x i) (x j) k_1 + (ff r (x i) (x j) k_1 ^ 2 + 10 * (ff r (x i) (x j) k_1 * ff r (x i) (x k) k_1)))) = -10 * …
    rw [Av_sum, sum_comm, mul_sum]; refine sum_congr rfl fun k _ => ?_
    --> k : Fin 3;  x✝ : k ∈ univ
    --> ⊢ (Av fun i j k_1 => -(20 * Pc 12 r) * df r (x i) (x j) k + (ff r (x i) (x j) k ^ 2 + 10 * (ff r (x i) (x j) k * ff r (x i) (x k_1) k))) = -10 * ∑ x_1, (20 * Pc 12 r * (fderiv ℝ (FF r x_1 k) x) (ee x_1 k) - FF r x_1 k x ^ 2)
    rw [Av_add, Av_k (fun i j => ff r (x i) (x j) k), Av_p]; simp only [FF_d, FF, sum_sub_distrib, ← mul_sum]; /-> ⊢ 10 * (-(20 * Pc 12 r) * ∑ i, ∑ i_1 ∈ univ.erase i, df r (x i) (x i_1) k) + 10 * ∑ i, (∑ j ∈ univ.erase i, ff r (x i) (x j) k) ^ 2 = -10 * (20 * Pc 12 r * ∑ i, ∑ j ∈ univ.erase i, df r (x i) (x j) k - ∑ i, (∑ j ∈ univ.erase i, ff r (x i) (x j) k) ^ 2) -/ ring
  simp only [sum_range_succ, sum_range_zero, Nat.reduceAdd, A] at t a b
  linarith only [t, a, b, ker_n 0 17 (by omega) it23 it24 x, ker_n 1 18 (by omega) it25 it26 x, ker_n 2 19 (by omega) it27 it28 x, ker_n 3 20 (by omega) it29 it30 x, ker_n 4 21 (by omega) it31 it32 x]
end Numerics
theorem main : Facts → Claim (3.97869) ∧ ¬Claim (4.1167) :=
  fun F => final (fun f h => le_trans (by norm_num [Numerics.ELO]) (Numerics.lower F f h))
    ((Numerics.upper F).imp fun _ h => ⟨h.1, h.2.trans_le (by norm_num [Numerics.EU])⟩)
```
